# B₂H₆ with six protons moving: bounds proved in Lean

## Problem

I want rigorous lower and upper bounds on the lowest energy, in hartree, of the following system. Start from the cluster B₂H₆, and replace its hydrogen nuclei by six protons, treated quantum mechanically like the 16 electrons and free to go anywhere. The other nuclei stay fixed. The lowest energy is the infimum of the spectrum, whether or not the particles stay together. The Hamiltonian is the nonrelativistic Coulomb one for point charges, with no other interaction. Energies include the repulsion of the fixed nuclei. The Lean file below gives their positions in bohr, and the masses in electron masses. Any total spin is allowed: the file shares identical particles evenly among their spin projections, which loses no energy level.

## Result

The exact value is between -85.9072 and -52.5116. The bounds differ by 39% of the size of the lower one.

## The claim in Lean 4

```lean
import Mathlib

open MeasureTheory

abbrev Space := EuclideanSpace ℝ (Fin 3)

/-- `N` quantum particles: their masses, their potential energy, and a condition on their wave function. -/
structure Particles (N : ℕ) where
  mass : Fin N → ℝ
  potential : (Fin N → Space) → ℝ
  Allowed : ((Fin N → Space) → ℝ) → Prop

def Particles.IsState {N : ℕ} (S : Particles N) (ψ : (Fin N → Space) → ℝ) : Prop :=
  ContDiff ℝ (⊤ : ℕ∞) ψ ∧ HasCompactSupport ψ ∧ S.Allowed ψ ∧ ∫ x, ψ x ^ 2 = 1

noncomputable def kinetic {N : ℕ} (mass : Fin N → ℝ) (ψ : (Fin N → Space) → ℝ)
    (x : Fin N → Space) : ℝ :=
  ∑ i, ∑ k, fderiv ℝ ψ x (Pi.single i (EuclideanSpace.single k 1)) ^ 2 / (2 * mass i)

noncomputable def Particles.energy {N : ℕ} (S : Particles N) (ψ : (Fin N → Space) → ℝ) : ℝ :=
  ∫ x, (kinetic S.mass ψ x + S.potential x * ψ x ^ 2)

noncomputable def Particles.groundEnergy {N : ℕ} (S : Particles N) : ℝ :=
  sInf (S.energy '' {ψ | S.IsState ψ})

/-- The Pauli principle for electrons, of which the first `up` have spin up and the rest spin down. -/
def Pauli {N : ℕ} (up : ℕ) (ψ : (Fin N → Space) → ℝ) : Prop :=
  ∀ i j : Fin N, i ≠ j → (i.val < up ↔ j.val < up) → ∀ x, ψ (x ∘ Equiv.swap i j) = -ψ x

/-- The Coulomb energy of electrons at `x`, among nuclei given as (charge, position). -/
noncomputable def coulomb {N : ℕ} (nuclei : List (ℝ × Space)) (x : Fin N → Space) : ℝ :=
  ∑ i, ((∑ j ∈ Finset.Iio i, 1 / ‖x i - x j‖) - (nuclei.map fun n => n.1 / ‖x i - n.2‖).sum)

/-- The Coulomb repulsion of the nuclei, with each pair counted once. -/
noncomputable def nuclearRepulsion : List (ℝ × Space) → ℝ
  | [] => 0
  | n :: rest => (rest.map fun m => n.1 * m.1 / ‖n.2 - m.2‖).sum + nuclearRepulsion rest

/-- `N` electrons, `up` of them with spin up, among fixed nuclei. -/
noncomputable def molecule (N up : ℕ) (nuclei : List (ℝ × Space)) : Particles N where
  mass _ := 1
  potential x := coulomb nuclei x + nuclearRepulsion nuclei
  Allowed := Pauli up

/-- The same particles, with a further condition on their wave function. -/
def Particles.restrict {N : ℕ} (S : Particles N) (P : ((Fin N → Space) → ℝ) → Prop) : Particles N :=
  { S with Allowed := fun ψ => S.Allowed ψ ∧ P ψ }

/-- The same particles, with `V` added to their potential energy. -/
def Particles.perturb {N : ℕ} (S : Particles N) (V : (Fin N → Space) → ℝ) : Particles N :=
  { S with potential := fun x => S.potential x + V x }

/-- The energy levels, by the min-max principle. They are counted from 0, with multiplicity. -/
noncomputable def Particles.level {N : ℕ} (S : Particles N) (k : ℕ) : ℝ :=
  sInf {E | ∃ ψ : Fin (k + 1) → (Fin N → Space) → ℝ, ∀ c : Fin (k + 1) → ℝ, ∑ a, c a ^ 2 = 1 →
    S.IsState (∑ a, c a • ψ a) ∧ S.energy (∑ a, c a • ψ a) ≤ E}

noncomputable def mean {N : ℕ} (f ψ : (Fin N → Space) → ℝ) : ℝ :=
  ∫ x, f x * ψ x ^ 2

/-- The value of `A` in the ground state, or its least value if there are several: the lower limit of
`A ψ` as the energy of `ψ` tends to the lowest. -/
noncomputable def Particles.groundValue {N : ℕ} (S : Particles N) (A : ((Fin N → Space) → ℝ) → ℝ) : ℝ :=
  sSup {a | ∃ ε > 0, ∀ ψ, S.IsState ψ → S.energy ψ ≤ S.groundEnergy + ε → a ≤ A ψ}

/-- Moving point charges, among any fixed nuclei. Particles with the same label are identical and have
the same spin projection. They are bosons if that label is in `bosons`, and otherwise fermions. -/
noncomputable def moving (N : ℕ) (mass charge : Fin N → ℝ) (label : Fin N → ℕ) (bosons : List ℕ)
    (fixed : List (ℝ × Space)) : Particles N where
  mass := mass
  potential x := (∑ i, ((∑ j ∈ Finset.Iio i, charge i * charge j / ‖x i - x j‖) +
    (fixed.map fun n => charge i * n.1 / ‖x i - n.2‖).sum)) + nuclearRepulsion fixed
  Allowed ψ := ∀ i j, i ≠ j → label i = label j →
    ∀ x, ψ (x ∘ Equiv.swap i j) = if label i ∈ bosons then ψ x else -ψ x

noncomputable def nuclei : List (ℝ × Space) :=
  [(5, !₂[0.004, 0, 2.831]), (5, !₂[-0.004, 0, -2.763])]

noncomputable def particles : Particles 22 :=
  moving 22
    (mass := ![1, 1, 1, 1, 1, 1, 1, 1, 1, 1, 1, 1, 1, 1, 1, 1, 1836.15267, 1836.15267, 1836.15267,
      1836.15267, 1836.15267, 1836.15267])
    (charge := ![-1, -1, -1, -1, -1, -1, -1, -1, -1, -1, -1, -1, -1, -1, -1, -1, 1, 1, 1, 1, 1, 1])
    (label := ![0, 0, 0, 0, 0, 0, 0, 0, 1, 1, 1, 1, 1, 1, 1, 1, 2, 2, 2, 3, 3, 3])
    (bosons := []) (fixed := nuclei)

noncomputable def quantity : ℝ :=
  particles.groundEnergy

def Claim (bound : ℝ) : Prop :=
  bound ≤ quantity
```

## Numerical facts

These assertions were checked in ball arithmetic. The proof assumes them, as the proposition `Facts` about exact real numbers, with their definitions in the namespace `Numerics`. A body of `...` stands for an array in the certificate.

```python
bits = 128
def tt(i: Nat) -> Real: ...
def sz(i: Nat) -> Nat: ...
def nx(t: Nat) -> Nat: ...
def nz(t: Nat) -> Nat: ...
def rk(t: Nat) -> Nat: ...
def R0(t: Nat) -> Real: ...
def de(t: Nat) -> Real: ...
def rA(t: Nat) -> Real: ...
def rW(t: Nat) -> Real: ...
def rB(t: Nat) -> Real: ...
def cc(t: Nat) -> Real: ...
def zA(t: Nat) -> Nat: ...
def zW(t: Nat) -> Nat: ...
def xx(t: Nat, i: Nat) -> Real: ...
def zz(t: Nat, j: Nat) -> Real: ...
def al(t: Nat, j: Nat) -> Real: ...
def KK(t: Nat, j: Nat, i: Nat) -> Nat: ...
def kk(t: Nat, a: Nat, j: Nat, i: Nat) -> Real: ...
def sc(m: Nat, t: Nat, j: Nat, i: Nat) -> Real: ...
def off(t: Nat) -> Nat: ...
def byt(k: Nat, i: Nat) -> Nat: ...
def ss(t: Real, r: Real) -> Real:
    return max(0, 1-r*t)**3*(1/r+t/3)
def phi(r: Real) -> Real:
    return sum(ss(tt(j+1), r) for j in range(5))
assert all(0 < tt(j) and tt(j) <= 2 for j in range(6))
assert all(tt(j) <= tt(i) for j in range(6) for i in range(j))
def dl(a: Real, l: Real, u: Real) -> Real:
    v = max(0, max(l, -u))
    return sqrt(max(0.0000000001, a*a+v*v))
def du(a: Real, l: Real, u: Real) -> Real:
    v = max(-l, u)
    return sqrt(a*a+v*v)
@table(2,2,2,2,2,5)
def CF(a: Nat, b: Nat, c: Nat, d: Nat, e: Nat, k: Nat) -> Real:
    return (a*tt(1)**k+b*tt(2)**k+c*tt(3)**k+d*tt(4)**k+e*tt(5)**k)*(real(3) if k == 0 else (real(8) if k == 1 else (real(6) if k == 2 else real(1))))/3
def act(r: Real, j: Nat) -> Nat:
    return 1 if r*tt(j) < 1 else 0
def phg(r: Real, a: Nat, b: Nat, c: Nat, d: Nat, e: Nat) -> Real:
    return CF(a,b,c,d,e,0)/r-CF(a,b,c,d,e,1)+r*(CF(a,b,c,d,e,2)-r*r*CF(a,b,c,d,e,4))
def phf(r: Real) -> Real:
    return phg(r,act(r,1),act(r,2),act(r,3),act(r,4),act(r,5))
def VV(t: Nat, r: Real, s: Real, w: Real) -> Real:
    return zA(t)*(phf(max(0.00002, r))+phf(max(0.00002, max(rB(t), 5.594-s))))+zW(t)*ss(tt(0), max(0.00002, w))-cc(t)
def vb(t: Nat, j: Nat, a: Real, b: Real, l: Real, u: Real) -> Real:
    v = u+al(t,j+1)*de(t)
    return VV(t, dl(a,l,v), du(b,l,v), dl(a,l-R0(t)-(1-al(t,j))*de(t),u-R0(t)))
def lerp(a: Real, b: Real, K: Nat, k: Nat) -> Real:
    return a+(b-a)*(real(k)/K)
@table(sz(0),sz(1),sz(2))
def vh(t: Nat, j: Nat, i: Nat) -> Real:
    return vb(t,j,xx(t,i),xx(t,i+1),zz(t,j),zz(t,j+1))
@table(sz(0),sz(1),sz(2))
def vm(t: Nat, j: Nat, i: Nat) -> Real:
    a = (xx(t,i)+xx(t,i+1))/2
    l = (zz(t,j)+zz(t,j+1))/2
    return vb(t,j,a,a,l,l)
def lo(t: Nat, j: Nat) -> Real:
    return zz(t,j+1)-zz(t,j)
def hi(t: Nat, j: Nat) -> Real:
    return lo(t,j)+(al(t,j+1)-al(t,j))*de(t)
def ar(t: Nat, i: Nat) -> Real:
    return pi*(xx(t,i+1)**2-xx(t,i)**2)
@table(sz(0),sz(1),sz(2))
def La(t: Nat, j: Nat, i: Nat) -> Real:
    h = vh(t,j,i)
    return max(h,0)+0.01+min(abs(h)*0.6+0.3,abs(h-vm(t,j,i))/(1.5*(xx(t,i+1)-xx(t,i)+lo(t,j))))
def WW(L: Real, m: Real, v: Real) -> Real:
    return v+(v-m)**2/(L-v)
@table(sz(0),sz(1),sz(2))
def HH(t: Nat, j: Nat, i: Nat) -> Real:
    K = KK(t,j,i)
    a = xx(t,i)
    b = xx(t,i+1)
    return sum((lerp(a,b,K,v+1)**2-lerp(a,b,K,v)**2)/(b**2-a**2)*sum(1/real(K)*WW(La(t,j,i),vm(t,j,i),min(vh(t,j,i),vb(t,j,lerp(a,b,K,v),lerp(a,b,K,v+1),lerp(zz(t,j),zz(t,j+1),K,w),lerp(zz(t,j),zz(t,j+1),K,w+1)))) for w in range(K)) for v in range(K))
def qr(t: Nat, j: Nat, i: Nat) -> Real:
    return 0 if KK(t,j,i) == 0 else 0.49968-La(t,j,i)*((xx(t,i+1)-xx(t,i))**2/8*(2*xx(t,i+1)/(xx(t,i)+xx(t,i+1))))
def qz(t: Nat, j: Nat, i: Nat) -> Real:
    return 0 if KK(t,j,i) == 0 else 0.49968-La(t,j,i)*(hi(t,j)**2/8)
def gp(a: Real, b: Real) -> Real:
    return 1/((b-a)**2/2-(b-a)**3/(6*b))
def gm(a: Real, b: Real) -> Real:
    return 1/((b-a)**2/2+(b-a)**3/(6*a)) if 0 < a else 0
def cp(t: Nat, j: Nat, i: Nat) -> Real:
    return ar(t,i)*lo(t,j)*qr(t,j,i)*gp(xx(t,i),xx(t,i+1))
def cm(t: Nat, j: Nat, i: Nat) -> Real:
    return ar(t,i)*lo(t,j)*qr(t,j,i)*gm(xx(t,i),xx(t,i+1))
def cz(t: Nat, j: Nat, i: Nat) -> Real:
    return ar(t,i)*qz(t,j,i)*(2/hi(t,j))
def ser(a: Real, b: Real) -> Real:
    return a*b/(a+b+0.00000000000000000001)
@table(sz(0),sz(1),sz(2))
def l1(t: Nat, j: Nat, i: Nat) -> Real:
    return ser(cp(t,j,i),cm(t,j,i+1)) if i+1 < nx(t) else 0
@table(sz(0),sz(1),sz(2))
def l2(t: Nat, j: Nat, i: Nat) -> Real:
    return ser(cz(t,j,i),cz(t,j+1,i)) if j+1 < nz(t) else 0
def dg(t: Nat, j: Nat, i: Nat) -> Real:
    return 1 if KK(t,j,i) == 0 else -ar(t,i)*max(HH(t,j,i)*lo(t,j),HH(t,j,i)*hi(t,j))
def an(t: Nat, j: Nat, i: Nat) -> Real:
    return ar(t,i)*lo(t,j)*0.49968/xx(t,i+1)**2
def raw(k: Nat) -> Real:
    v = byt(0,k)+256*(byt(1,k)+256*(byt(2,k)+256*byt(3,k)))
    return real(v//2) if v%2 == 0 else -real(v//2)
def PP(m: Nat, t: Nat, j: Nat, p: Nat, q: Nat) -> Real:
    return (1 if p == q else 0) if j == nz(t) else ((-100000000 if p == q and nx(t) <= p else 0) if j == 0 else (sc(0,t,j,p)*sc(0,t,j,q)*raw(off(t)+(max(p,q)*(max(p,q)+1)//2+min(p,q))*nz(t)+j) if m == 0 else (sc(1,t,j,p) if p == q else 0)))
def lam(t: Nat, d: Nat, j: Nat, a: Nat, p: Nat) -> Real:
    return (kk(t,a,j,p) if p < nx(t) else 0)+(real(1) if p == nx(t)+a else 0)-(real(1) if p == d+(nx(t)+a) else 0)
def o1(d: Nat, k: Nat) -> Nat:
    return 1 if k == 2 else (d if k == 4 else 0)
def o2(d: Nat, k: Nat) -> Nat:
    return 0 if k == 0 else (1 if k < 3 else d)
def co(m: Nat, t: Nat, j: Nat, k: Nat, i: Nat) -> Real:
    return dg(t,j,i)+m*an(t,j,i)+l1(t,j,i)+l2(t,j,i) if k == 0 else (-2*l1(t,j,i) if k == 1 else (l1(t,j,i) if k == 2 else (-2*l2(t,j,i) if k == 3 else l2(t,j,i))))
def mat(m: Nat, r: Nat, t: Nat, j: Nat, p: Nat, q: Nat) -> Real:
    d = nx(t)+r
    return sum((co(m,t,j,k,p-o1(d,k)) if o1(d,k) <= p and p < o1(d,k)+nx(t) and q == o2(d,k)+(p-o1(d,k)) else 0) for k in range(5))+sum(100000000*lam(t,d,j,a,p)*lam(t,d,j,a,q) for a in range(r))+(PP(m,t,j+1,p-d,q-d) if d <= p and d <= q else 0)-(PP(m,t,j,p,q) if p < d and q < d else 0)
@table(sz(0))
def BB(t: Nat) -> Real:
    return sum(kk(t,a,j,i)**2/(ar(t,i)*lo(t,j)) for a in range(rk(t)) for j in range(nz(t)) for i in range(nx(t)))
assert all(0 < nz(t) and xx(t,0) == 0 and max(rA(t),rW(t)) <= xx(t,nx(t)) and zz(t,0)+al(t,0)*de(t) <= min(-rA(t),R0(t)-rW(t)) and max(rA(t),R0(t)+rW(t)+(1-al(t,nz(t)))*de(t)) <= zz(t,nz(t)) and all(xx(t,i) < xx(t,i+1) and 0 <= xx(t,i) for i in range(nx(t))) and all(0 < lo(t,j) and al(t,j) <= al(t,j+1) for j in range(nz(t))) and all(0 <= al(t,j) and al(t,j) <= 1 for j in range(nz(t)+1)) for t in range(sz(0)))
assert all(0 <= qr(t,j,i) and 0 <= qz(t,j,i) and 0 <= cp(t,j,i) and 0 <= cm(t,j,i) and 0 <= cz(t,j,i) and 0 <= an(t,j,i) and 0 <= La(t,j,i) and vh(t,j,i) < La(t,j,i) and (0 < KK(t,j,i) or vh(t,j,i) <= 0) and (KK(t,j,i) == 0 or du(xx(t,i+1),zz(t,j),zz(t,j+1)+al(t,j+1)*de(t)) < rA(t) or du(xx(t,i+1),zz(t,j)-R0(t)-(1-al(t,j))*de(t),zz(t,j+1)-R0(t)) < rW(t)) for t in range(sz(0)) for j in range(nz(t)) for i in range(nx(t)))
assert all(psd(2*(nx(t)+rk(t)), lambda p,q: mat(0,rk(t),t,j,p,q)) and psd(2*nx(t), lambda p,q: mat(1,0,t,j,p,q)) for t in range(sz(0)) for j in range(nz(t)))
def EE(i: Nat) -> Real: ...
def RR(i: Nat) -> Real: ...
def pc(r: Real) -> Real:
    return phi(max(0.00002,r))
assert sz(0) == 2*sz(3)+2 and RR(0) == 0
assert all(zA(2*q+2) == 1 and zW(2*q+2) == 6 and zA(2*q+3) == 1 and zW(2*q+3) == 0 and R0(2*q+3) == 0 and de(2*q+3) == 0 and rW(2*q+3) == 0 and rB(2*q+3) == rA(2*q+2) and rB(2*q+2) == rA(2*q+3) and cc(2*q+3) == cc(2*q+2) and R0(2*q+2) == RR(q) and RR(q+1) <= RR(q)+de(2*q+2) and 1 <= rW(2*q+2)*tt(0) and rA(2*q+2)+rA(2*q+3) <= 5.594 and rW(2*q+2)+rA(2*q+3) <= max(2.797,max(RR(q),5.594-RR(q+1))) and pc(rA(2*q+2))+pc(rA(2*q+3)) <= cc(2*q+2) and 8*cc(2*q+2)+BB(2*q+2)+BB(2*q+3) <= EE(0)+3*pc(RR(q+1)) for q in range(sz(3)))
assert zA(0) == 1 and zW(0) == 0 and zA(1) == 0 and zW(1) == 6 and R0(0) == 0 and de(0) == 0 and R0(1) == 0 and de(1) == 0 and rW(0) == 0 and rA(1) == 0 and rB(0) == rA(0) and rA(0) <= 2.797 and 1 <= rW(1)*tt(0) and rA(0)+rW(1) <= RR(sz(3)) and 0 <= cc(1) and cc(1)+2*pc(rA(0)) <= cc(0) and 8*cc(0)+2*BB(0)+BB(1) <= EE(0)
assert show(2*EE(0)+16*tt(0)+16/3*(tt(1)+2*tt(2)+3*tt(3)+4*tt(4)+5*tt(5))) <= 85.9072 #LO

def ex(p: Nat) -> Real: ...
def ce(p: Nat, k: Nat) -> Real: ...
def C0(i: Nat, p: Nat) -> Real: ...
M = sz(4)
assert all(0 < ex(p) for p in range(M))
def lab(i: Nat) -> Nat:
    return 0 if i < 8 else (1 if i < 16 else (2 if i < 19 else 3))
def chg(i: Nat) -> Real:
    return -1 if i < 16 else 1
def mas(i: Nat) -> Real:
    return 1 if i < 16 else 1836.15267
@table(M,M)
def SS(p: Nat, q: Nat) -> Real:
    return exp(-(ex(p)*ex(q)/(ex(p)+ex(q)))*sum((ce(p,k)-ce(q,k))**2 for k in range(3)))*sqrt(pi/(ex(p)+ex(q)))**3
@table(M,M,3)
def cen(p: Nat, q: Nat, k: Nat) -> Real:
    return (ex(p)*ce(p,k)+ex(q)*ce(q,k))/(ex(p)+ex(q))
@table(M,M,3)
def TT(p: Nat, q: Nat, k: Nat) -> Real:
    m = ex(p)*ex(q)/(ex(p)+ex(q))
    return SS(p,q)*(2*m-4*m**2*(ce(p,k)-ce(q,k))**2)
@table(22,M)
def C1(i: Nat, r: Nat) -> Real:
    return C0(i,r)-sum((sum(C0(i,p)*C1(j,q)*SS(p,q) for p in range(M) for q in range(M))/sum(C1(j,p)*C1(j,q)*SS(p,q) for p in range(M) for q in range(M)) if lab(j) == lab(i) else 0)*C1(j,r) for j in range(i))
@table(22)
def nrm(i: Nat) -> Real:
    return sum(C1(i,p)*C1(i,q)*SS(p,q) for p in range(M) for q in range(M))
assert all(0 < nrm(i) for i in range(22))
@table(22,M)
def C2(i: Nat, p: Nat) -> Real:
    return C1(i,p)/sqrt(nrm(i))
@table(M,M)
def rho(p: Nat, q: Nat) -> Real:
    return sum(chg(i)*C2(i,p)*C2(i,q) for i in range(22))
@table(4,M,M)
def DD(l: Nat, p: Nat, q: Nat) -> Real:
    return sum((chg(i)*C2(i,p)*C2(i,q) if lab(i) == l else 0) for i in range(22))
def FF(m: Real, d: Real) -> Real:
    return 2*sqrt(m/pi)*boys(0,m*d)
def NU(p: Nat, q: Nat, x: Real, z: Real) -> Real:
    return SS(p,q)*FF(ex(p)+ex(q),(cen(p,q,0)-x)**2+cen(p,q,1)**2+(cen(p,q,2)-z)**2)
def ER(p: Nat, q: Nat, r: Nat, s: Nat) -> Real:
    a = ex(p)+ex(q)
    b = ex(r)+ex(s)
    return SS(p,q)*SS(r,s)*FF(a*b/(a+b),sum((cen(p,q,k)-cen(r,s,k))**2 for k in range(3)))
Ek = sum(sum(C2(i,p)*C2(i,q)*TT(p,q,k) for p in range(M) for q in range(M))/(2*mas(i)) for i in range(22) for k in range(3))
def En(x: Real, z: Real) -> Real:
    return sum(chg(i)*sum(C2(i,p)*C2(i,q)*NU(p,q,x,z) for p in range(M) for q in range(M)) for i in range(22))
@table(M,M,M,M)
def ET(p: Nat, q: Nat, r: Nat, s: Nat) -> Real:
    return ER(p,q,r,s) if q <= p and s <= r and r <= p else 0
def ES(p: Nat, q: Nat, r: Nat, s: Nat) -> Real:
    return ET(p,q,r,s) if r <= p else ET(r,s,p,q)
Ef = sum((rho(p,q)*rho(r,s)-sum(DD(l,p,s)*DD(l,q,r) for l in range(4)))*ES(max(p,q),min(p,q),max(r,s),min(r,s)) for p in range(M) for q in range(M) for r in range(M) for s in range(M))
assert show(Ek+5*En(0.004,2.831)+5*En(-0.004,-2.763)+Ef/2+25/5.594) < -52.5116 #UP
```

The certificate's arrays, by value or by size: ex: 82; ce: 82 × 3; C0: 22 × 82; tt: 6; sz = [70, 250, 91, 34, 82]; nx: 70; nz: 70; rk: 70; R0: 70; de: 70; rA: 70; rW: 70; rB: 70; cc: 70; zA: 70; zW: 70; xx: 70 × 92; zz: 70 × 251; al: 70 × 251; KK: 70 × 250 × 91; kk: 70 × 3 × 250 × 91; sc: 2 × 70 × 250 × 94; off: 71; byt: 4 × 10959782; EE = [20.209042867407362]; RR: 35.

The calls to `show` printed:

```text
[85.90712623621108197842962 +/- 3.03e-24]
[-52.51169535633155549558887 +/- 3.14e-23]
```

## Proof

Comments that start with `-->` or `/->` are Lean's own output: what is new in the first goal and its hypotheses before the next tactic, apart from very long entries. In them, … is a subterm that hasn't changed since that goal or hypothesis was last shown.

```lean
open MeasureTheory Numerics Real Function
open Finset (range)
open Set (Icc Ioo Ico)
set_option maxHeartbeats 1000000
noncomputable section
structure Av where
  a : ℝ
  b : ℝ
  w : ℝ → ℝ
  s : ℝ → ℝ
  ab : a < b
  cw : Continuous w
  ds : ∀ x, HasDerivAt s (w x) x
  sa : s a = 0
  sb : s b = 1
  w0 : ∀ x ∈ Icc a b, 0 ≤ w x
def av (A : Av) (f : ℝ → ℝ) : ℝ := ∫ x in A.a..A.b, A.w x * f x
@[fun_prop] lemma av_w (A : Av) : Continuous A.w := A.cw
macro "ii" : tactic => `(tactic| (apply Continuous.intervalIntegrable; fun_prop))
macro "fp" : term => `(by fun_prop)
@[fun_prop] lemma av_cont {X} [TopologicalSpace X] (A : Av) {f : X → ℝ → ℝ} (h : Continuous fun p : X × ℝ => f p.1 p.2) : Continuous fun x => av A (f x) :=
  intervalIntegral.continuous_parametric_intervalIntegral_of_continuous' ((A.cw.comp continuous_snd).mul h) _ _
lemma dcont {f g : ℝ → ℝ} (h : ∀ x, HasDerivAt f (g x) x) : Continuous f := continuous_iff_continuousAt.2 fun x => (h x).continuousAt
lemma ftc {f g : ℝ → ℝ} (h : ∀ x, HasDerivAt f (g x) x) (c : Continuous g) (a b) : ∫ x in a..b, g x = f b - f a :=
  intervalIntegral.integral_eq_sub_of_hasDerivAt (fun x _ => h x) (by ii)
lemma ftc_le {f g k : ℝ → ℝ} {a b} (ab : a ≤ b) (h : ∀ x, HasDerivAt f (g x) x) (c : Continuous k) (l : ∀ x ∈ Ioo a b, g x ≤ k x) : f b - f a ≤ ∫ x in a..b, k x :=
  intervalIntegral.sub_le_integral_of_hasDeriv_right_of_le ab (dcont h).continuousOn (fun x _ => (h x).hasDerivWithinAt) c.integrableOn_Icc l
section
variable (A B : Av) {f g : ℝ → ℝ}
lemma av_c (c) : av A (fun _ => c) = c := by simp [av, ftc A.ds A.cw, A.sa, A.sb]
lemma av_add (h : Continuous f) (k : Continuous g) : av A (fun x => f x + g x) = av A f + av A g := by
  simp only [av, mul_add]; /-> ⊢ ∫ (x : ℝ) in A.a..A.b, A.w x * f x + A.w x * g x = (∫ (x : ℝ) in A.a..A.b, A.w x * f x) + ∫ (x : ℝ) in A.a..A.b, A.w x * g x -/ exact intervalIntegral.integral_add (by ii) (by ii)
lemma av_sub (h : Continuous f) (k : Continuous g) : av A (fun x => f x - g x) = av A f - av A g := by
  simp only [av, mul_sub]; /-> ⊢ ∫ (x : ℝ) in A.a..A.b, A.w x * f x - A.w x * g x = (∫ (x : ℝ) in A.a..A.b, A.w x * f x) - ∫ (x : ℝ) in A.a..A.b, A.w x * g x -/ exact intervalIntegral.integral_sub (by ii) (by ii)
lemma av_mul (c) : av A (fun x => c * f x) = c * av A f := by simp [av, mul_left_comm _ c]
lemma av_mul' (c) : av A (fun x => f x * c) = av A f * c := by simp only [mul_comm _ c, av_mul]
lemma av_sum {ι} (s : Finset ι) {f : ι → ℝ → ℝ} (h : ∀ i, Continuous (f i)) : av A (fun x => ∑ i ∈ s, f i x) = ∑ i ∈ s, av A (f i) := by
  simp only [av, Finset.mul_sum]; /-> ⊢ ∫ (x : ℝ) in A.a..A.b, ∑ i ∈ s, A.w x * f i x = ∑ i ∈ s, ∫ (x : ℝ) in A.a..A.b, A.w x * f i x -/ exact intervalIntegral.integral_finset_sum fun i _ => by ii
macro "avs" l:(Lean.Parser.Tactic.location)? : tactic => `(tactic| simp (disch := fun_prop) only [av_add, av_sub, av_mul, av_mul', av_c] $[$l]?)
lemma av_le (l : ∀ x ∈ Icc A.a A.b, f x ≤ g x) (h : Continuous f := by fun_prop) (k : Continuous g := by fun_prop) : av A f ≤ av A g :=
  intervalIntegral.integral_mono_on A.ab.le (by ii) (by ii) fun x hx => mul_le_mul_of_nonneg_left (l x hx) (A.w0 x hx)
lemma av_var (h : Continuous f) (c) : av A (fun x => (f x - c)^2) = av A (fun x => f x^2) - 2*av A f*c + c^2 := by
  simp only [sub_sq]; /-> ⊢ (av A fun x => f x ^ 2 - 2 * f x * c + c ^ 2) = (av A fun x => f x ^ 2) - 2 * av A f * c + c ^ 2 -/ avs
lemma av_sq (h : Continuous f) : av A f^2 ≤ av A (fun x => f x^2) := by
  have := av_le A (fun x _ => sq_nonneg (f x - av A f))
  --> this : (av A fun x => 0) ≤ av A fun x => (f x - av A f) ^ 2
  rw [av_c, av_var A h] at this; /-> this : 0 ≤ (av A fun x => f x ^ 2) - 2 * av A f * av A f + av A f ^ 2 -/ linarith
lemma av_swap (f : ℝ → ℝ → ℝ) (h : Continuous fun p : ℝ × ℝ => f p.1 p.2) : av A (fun x => av B (f x)) = av B fun y => av A fun x => f x y := by
  simp only [av, intervalIntegral.integral_of_le A.ab.le, intervalIntegral.integral_of_le B.ab.le, ← integral_Icc_eq_integral_Ioc, ← integral_const_mul]
  --> ⊢ ∫ (x : ℝ) in Icc A.a A.b, ∫ (a : ℝ) in Icc B.a B.b, A.w x * (B.w a * f x a) ∂volume ∂volume = ∫ (x : ℝ) in Icc B.a B.b, ∫ (a : ℝ) in Icc A.a A.b, B.w x * (A.w a * f a x) ∂volume ∂volume
  rw [integral_integral_swap]
  --> ⊢ ∫ (y : ℝ) in Icc B.a B.b, ∫ (x : ℝ) in Icc A.a A.b, A.w x * (B.w y * f x y) ∂volume ∂volume = …
  · simp only [mul_left_comm]
  --> ⊢ Integrable (uncurry fun x a => A.w x * (B.w a * f x a)) ((volume.restrict (Icc A.a A.b)).prod (volume.restrict (Icc B.a B.b)))
  rw [Measure.prod_restrict]
  --> ⊢ Integrable … ((volume.prod volume).restrict (Icc A.a A.b ×ˢ Icc B.a B.b))
  exact ContinuousOn.integrableOn_compact (isCompact_Icc.prod isCompact_Icc) (Continuous.continuousOn (by unfold uncurry; /-> ⊢ Continuous fun a => (fun x a => A.w x * (B.w a * f x a)) a.1 a.2 -/ fun_prop))
lemma av_der (f g : ℝ → ℝ → ℝ) (d : ∀ x y, HasDerivAt (f · y) (g x y) x) (h : Continuous fun p : ℝ × ℝ => f p.1 p.2) (k : Continuous fun p : ℝ × ℝ => g p.1 p.2) (x) : HasDerivAt (fun x => av A (f x)) (av A (g x)) x := by
  obtain ⟨C, hC⟩ := ((isCompact_closedBall x 1).prod (isCompact_uIcc (a := A.a) (b := A.b))).exists_bound_of_continuousOn (f := fun p => A.w p.2 * g p.1 p.2) (Continuous.continuousOn fp)
  --> C : ℝ;  hC : ∀ x_1 ∈ Metric.closedBall x 1 ×ˢ Set.uIcc A.a A.b, ‖A.w x_1.2 * g x_1.1 x_1.2‖ ≤ C
  exact (intervalIntegral.hasDerivAt_integral_of_dominated_loc_of_deriv_le (F := fun x y => A.w y * f x y) (F' := fun x y => A.w y * g x y) (bound := fun _ => C) (Metric.closedBall_mem_nhds x one_pos) (.of_forall fun x => Continuous.aestronglyMeasurable fp) (by ii) (Continuous.aestronglyMeasurable fp) (.of_forall fun y hy x hx => hC (x,y) ⟨hx, Set.uIoc_subset_uIcc hy⟩) (by ii) (.of_forall fun y _ x _ => (d x y).const_mul _)).2
def Lk (m p : ℝ) := ∀ f g : ℝ → ℝ, (∀ x, HasDerivAt f (g x) x) → Continuous g → p*(f A.b - av A f)^2 + m*(f A.a - av A f)^2 ≤ av A fun x => g x^2
def Po (P : ℝ) := ∀ f g : ℝ → ℝ, (∀ x, HasDerivAt f (g x) x) → Continuous g → av A (fun x => f x^2) - av A f^2 ≤ P * av A fun x => g x^2
lemma mkLk (m p : ℝ) (G H G' H' : ℝ → ℝ) (dG : ∀ x, HasDerivAt G (G' x) x) (dH : ∀ x, HasDerivAt H (H' x) x)
    (h : ∀ x ∈ Ioo A.a A.b, 0 < A.w x ∧ 0 ≤ A.s x ∧ A.s x ≤ 1 ∧ A.s x ≤ A.w x * G' x ∧ m^2*(1-A.s x) ≤ m^2*(A.w x*H' x))
    (hp : p^2*(G A.b-G A.a) = p) (hm : m^2*(H A.b-H A.a) = m) : Lk A m p := by
  intro f g d c
  --> f g : ℝ → ℝ;  d : ∀ (x : ℝ), HasDerivAt f (g x) x;  c : Continuous g
  --> ⊢ p * (f A.b - av A f) ^ 2 + m * (f A.a - av A f) ^ 2 ≤ av A fun x => g x ^ 2
  have cf := dcont d
  --> cf : Continuous f
  set U := av A f with hU
  --> ⊢ p * (f A.b - U) ^ 2 + m * (f A.a - U) ^ 2 ≤ av A fun x => g x ^ 2
  set t := f A.b - U with ht
  --> ⊢ p * t ^ 2 + m * (f A.a - U) ^ 2 ≤ av A fun x => g x ^ 2
  set s := f A.a - U with hs
  --> ⊢ p * t ^ 2 + m * s ^ 2 ≤ av A fun x => g x ^ 2
  have := ftc_le (k := fun x => A.w x * (2*(t*p+s*m)*(f x-U)+g x^2)) A.ab.le (fun x => (((((A.ds x).const_mul (2*(t*p+s*m))).sub_const (2*s*m)).fun_mul ((d x).sub_const U)).fun_sub ((dG x).const_mul (t^2*p^2))).fun_sub ((dH x).const_mul (s^2*m^2))) fp (by
    --> ⊢ ∀ x ∈ Ioo A.a A.b, 2 * (t * p + s * m) * A.w x * (f x - U) + (2 * (t * p + s * m) * A.s x - 2 * s * m) * g x - t ^ 2 * p ^ 2 * G' x - s ^ 2 * m ^ 2 * H' x ≤ A.w x * (2 * (t * p + s * m) * (f x - U) + g x ^ 2)
    intro x hx
    --> x : ℝ;  hx : x ∈ Ioo A.a A.b
    obtain ⟨a,b,c,d,e⟩ := h x hx
    --> a : 0 < A.w x;  b : 0 ≤ A.s x;  c : A.s x ≤ 1;  d : A.s x ≤ A.w x * G' x
    --> e : m ^ 2 * (1 - A.s x) ≤ m ^ 2 * (A.w x * H' x)
    apply le_of_mul_le_mul_left _ a
    --> ⊢ A.w x * (… - s ^ 2 * m ^ 2 * H' x) ≤ A.w x * (A.w x * …)
    linarith [mul_nonneg b (sq_nonneg (A.w x*g x-t*p)), mul_nonneg (sub_nonneg.2 c) (sq_nonneg (A.w x*g x+s*m)), mul_le_mul_of_nonneg_left d (sq_nonneg (t*p)), mul_le_mul_of_nonneg_left e (sq_nonneg s)])
  --> this : (2 * (t * p + s * m) * A.s A.b - 2 * s * m) * (f A.b - U) - t ^ 2 * p ^ 2 * G A.b - s ^ 2 * m ^ 2 * H A.b - ((2 * (t * p + s * m) * A.s A.a - 2 * s * m) * (f A.a - U) - t ^ 2 * p ^ 2 * G A.a - s ^ 2 * m ^ 2 * H A.a) ≤ ∫ (x : ℝ) in A.a..A.b, A.w x * (2 * (t * p + s * m) * (f x - U) + g x ^ 2)
  change _ ≤ av A _ at this
  --> this : … ≤ av A fun x => 2 * (t * p + s * m) * (f x - U) + g x ^ 2
  avs at this
  --> this : … ≤ 2 * (t * p + s * m) * (av A f - U) + av A fun x => g x ^ 2
  rw [A.sa, A.sb, ← hU, ← ht, ← hs] at this
  --> this : (2 * (t * p + s * m) * 1 - 2 * s * m) * t - t ^ 2 * p ^ 2 * G A.b - s ^ 2 * m ^ 2 * H A.b - ((2 * (t * p + s * m) * 0 - 2 * s * m) * s - t ^ 2 * p ^ 2 * G A.a - s ^ 2 * m ^ 2 * H A.a) ≤ 2 * (t * p + s * m) * (U - U) + av A fun x => g x ^ 2
  linear_combination this + t^2*hp + s^2*hm
lemma mkPo (k : ℝ) (k0 : 0 ≤ k) (h : ∀ x ∈ Icc A.a A.b, ∀ t ∈ Icc A.a A.b, (x ≤ t ∨ (A.a+A.b)/2 ≤ t) → A.w x ≤ k*A.w t) : Po A ((A.b-A.a)^2/8*k) := by
  intro f g d c
  --> f g : ℝ → ℝ;  d : ∀ (x : ℝ), HasDerivAt f (g x) x;  c : Continuous g
  --> ⊢ (av A fun x => f x ^ 2) - av A f ^ 2 ≤ (A.b - A.a) ^ 2 / 8 * k * av A fun x => g x ^ 2
  have cf := dcont d
  --> cf : Continuous f
  have key (p u v q w : ℝ) (h1 : A.a ≤ p) (h2 : p ≤ u) (h3 : u ≤ v) (h4 : v ≤ q) (h5 : q ≤ A.b) (w0 : 0 ≤ w) (hw : ∀ t ∈ Ioo u v, w ≤ k*A.w t) : w*(f v-f u)^2 ≤ (v-u)*(k*∫ x in p..q, A.w x*g x^2) := by
    rcases h3.eq_or_lt with rfl | l
    --> h3 : u ≤ u;  h4 : u ≤ q;  hw : ∀ t ∈ Ioo u u, w ≤ k * A.w t
    --> ⊢ w * (f u - f u) ^ 2 ≤ (u - u) * (k * ∫ (x : ℝ) in p..q, A.w x * g x ^ 2)
    · simp
    --> l : u < v
    obtain ⟨s, hs⟩ : ∃ s, f v = f u + s*(v-u) := ⟨(f v-f u)/(v-u), by rw [div_mul_cancel₀ _ (sub_pos.2 l).ne']; /-> ⊢ f v = f u + (f v - f u) -/ ring⟩
    have a := ftc_le (k := fun x => k*(A.w x*g x^2)) h3 (fun x => ((d x).const_mul (2*w*s)).fun_sub ((hasDerivAt_id' x).const_mul (w*s^2))) fp (fun x hx => by
      --> x : ℝ;  hx : x ∈ Ioo u v  ⊢ 2 * w * s * g x - w * s ^ 2 * 1 ≤ k * (A.w x * g x ^ 2)
      linarith [mul_nonneg w0 (sq_nonneg (g x-s)), mul_le_mul_of_nonneg_left (hw x hx) (sq_nonneg (g x))])
    --> a : 2 * w * s * f v - w * s ^ 2 * v - (2 * w * s * f u - w * s ^ 2 * u) ≤ ∫ (x : ℝ) in u..v, k * (A.w x * g x ^ 2)
    rw [intervalIntegral.integral_const_mul] at a
    --> a : 2 * w * s * f v - w * s ^ 2 * v - (2 * w * s * f u - w * s ^ 2 * u) ≤ k * ∫ (x : ℝ) in u..v, A.w x * g x ^ 2
    have b := intervalIntegral.integral_mono_interval (μ := volume) (f := fun x => A.w x*g x^2) h2 h3 h4 (ae_restrict_of_forall_mem measurableSet_Ioc fun x hx => mul_nonneg (A.w0 x ⟨h1.trans hx.1.le, hx.2.trans h5⟩) (sq_nonneg _)) (by ii)
    --> b : ∫ (x : ℝ) in u..v, A.w x * g x ^ 2 ≤ ∫ (x : ℝ) in p..q, A.w x * g x ^ 2
    refine le_trans ?_ (mul_le_mul_of_nonneg_left (a.trans (mul_le_mul_of_nonneg_left b k0)) (sub_nonneg.2 h3))
    --> ⊢ w * (f v - f u) ^ 2 ≤ (v - u) * (2 * w * s * f v - w * s ^ 2 * v - (2 * w * s * f u - w * s ^ 2 * u))
    rw [hs]; /-> ⊢ w * (f u + s * (v - u) - f u) ^ 2 ≤ (v - u) * (2 * w * s * (f u + s * (v - u)) - w * s ^ 2 * v - (2 * w * s * f u - w * s ^ 2 * u)) -/ linarith
  set m := (A.a+A.b)/2 with hm
  have am : A.a ≤ m := by linarith [A.ab]
  have mb : m ≤ A.b := by linarith [A.ab]
  have a := intervalIntegral.integral_mono_on (μ := volume) (f := fun x => A.w x*(f x-f m)^2) (g := fun x => (m-x)*(k*∫ x in A.a..m, A.w x*g x^2)) am (by ii) (by ii) (fun x hx => by
    --> x : ℝ;  hx : x ∈ Icc A.a m
    --> ⊢ A.w x * (f x - f m) ^ 2 ≤ (m - x) * (k * ∫ (x : ℝ) in A.a..m, A.w x * g x ^ 2)
    rw [sub_sq_comm]; /-> ⊢ A.w x * (f m - f x) ^ 2 ≤ (m - x) * (k * ∫ (x : ℝ) in A.a..m, A.w x * g x ^ 2) -/ exact key _ _ _ _ _ le_rfl hx.1 hx.2 le_rfl mb (A.w0 x (by grind)) fun t ht => h x (by grind) t (by grind) (.inl ht.1.le))
  --> a : ∫ (u : ℝ) in A.a..m, A.w u * (f u - f m) ^ 2 ≤ ∫ (u : ℝ) in A.a..m, (m - u) * (k * ∫ (x : ℝ) in A.a..m, A.w x * g x ^ 2)
  have b := intervalIntegral.integral_mono_on (μ := volume) (f := fun x => A.w x*(f x-f m)^2) (g := fun x => (x-m)*(k*∫ x in m..A.b, A.w x*g x^2)) mb (by ii) (by ii) (fun x hx =>
    key _ _ _ _ _ am le_rfl hx.1 hx.2 le_rfl (A.w0 x ⟨am.trans hx.1,hx.2⟩) fun t ht => h x ⟨am.trans hx.1,hx.2⟩ t ⟨am.trans ht.1.le,ht.2.le.trans hx.2⟩ (.inr ht.1.le))
  --> b : ∫ (u : ℝ) in m..A.b, A.w u * (f u - f m) ^ 2 ≤ ∫ (u : ℝ) in m..A.b, (u - m) * (k * ∫ (x : ℝ) in m..A.b, A.w x * g x ^ 2)
  rw [intervalIntegral.integral_mul_const, intervalIntegral.integral_sub (by ii) (by ii), integral_id, intervalIntegral.integral_const, smul_eq_mul] at a b
  --> a : … ≤ ((m - A.a) * m - (m ^ 2 - A.a ^ 2) / 2) * …
  --> b : … ≤ ((A.b ^ 2 - m ^ 2) / 2 - (A.b - m) * m) * …
  have sp (f : ℝ → ℝ) (c : Continuous f) : av A f = (∫ x in A.a..m, A.w x*f x) + ∫ x in m..A.b, A.w x*f x := (intervalIntegral.integral_add_adjacent_intervals (by ii) (by ii)).symm
  have v := av_var A cf (f m)
  --> v : (av A fun x => (f x - f m) ^ 2) = (av A fun x => f x ^ 2) - 2 * av A f * f m + f m ^ 2
  rw [sp (fun x => (f x-f m)^2) fp] at v
  --> v : (∫ (x : ℝ) in A.a..m, A.w x * (f x - f m) ^ 2) + ∫ (x : ℝ) in m..A.b, A.w x * (f x - f m) ^ 2 = …
  rw [sp (fun x => g x^2) fp]
  --> ⊢ … ≤ (A.b - A.a) ^ 2 / 8 * k * ((∫ (x : ℝ) in A.a..m, A.w x * g x ^ 2) + ∫ (x : ℝ) in m..A.b, A.w x * g x ^ 2)
  rw [show (m-A.a)*m-(m^2-A.a^2)/2 = (A.b-A.a)^2/8 by rw [hm]; ring] at a
  --> a : … ≤ (A.b - A.a) ^ 2 / 8 * …
  rw [show (A.b^2-m^2)/2-(A.b-m)*m = (A.b-A.a)^2/8 by rw [hm]; ring] at b
  --> b : … ≤ (A.b - A.a) ^ 2 / 8 * …
  linarith [sq_nonneg (av A f-f m)]
lemma lerp_mem {a b : ℝ} (h : a ≤ b) {K k : ℕ} (l : k < K) : a ≤ lerp a b K k ∧ lerp a b K k ≤ lerp a b K (k+1) ∧ lerp a b K (k+1) ≤ b := by
  have := sub_nonneg.2 h
  --> this : 0 ≤ b - a
  unfold lerp
  --> ⊢ a ≤ a + (b - a) * (↑k / ↑K) ∧ a + (b - a) * (↑k / ↑K) ≤ a + (b - a) * (↑(k + 1) / ↑K) ∧ a + (b - a) * (↑(k + 1) / ↑K) ≤ b
  refine ⟨le_add_of_nonneg_right (by positivity), by gcongr; omega, ?_⟩
  --> ⊢ a + (b - a) * (↑(k + 1) / ↑K) ≤ b
  have : ((k+1:ℕ):ℝ)/K ≤ 1 := div_le_one_of_le₀ (by exact_mod_cast l) (by positivity)
  nlinarith
lemma av_subd (K : ℕ) (hK : 0 < K) (c : ℕ → ℝ) (h : Continuous f) (l : ∀ k < K, ∀ x ∈ Icc (lerp A.a A.b K k) (lerp A.a A.b K (k+1)), f x ≤ c k) : av A f ≤ ∑ k ∈ range K, (A.s (lerp A.a A.b K (k+1)) - A.s (lerp A.a A.b K k))*c k := by
  have : av A f = ∑ k ∈ range K, ∫ x in lerp A.a A.b K k..lerp A.a A.b K (k+1), A.w x*f x := by
    rw [intervalIntegral.sum_integral_adjacent_intervals (fun _ _ => by ii)]; /-> ⊢ av A f = ∫ (x : ℝ) in lerp A.a A.b K 0..lerp A.a A.b K K, A.w x * f x -/ simp [av, lerp, hK.ne']
  rw [this]; refine Finset.sum_le_sum fun k hk => ?_
  --> k : ℕ;  hk : k ∈ range K  ⊢ ∫ (x : ℝ) in lerp A.a A.b K k..lerp A.a A.b K (k + 1), A.w x * f x ≤ …
  rw [Finset.mem_range] at hk
  --> hk : k < K
  obtain ⟨a,b,d⟩ := lerp_mem A.ab.le hk
  --> a : A.a ≤ lerp A.a A.b K k;  b : lerp A.a A.b K k ≤ lerp A.a A.b K (k + 1)
  --> d : lerp A.a A.b K (k + 1) ≤ A.b
  rw [← ftc A.ds A.cw, ← intervalIntegral.integral_mul_const]
  --> ⊢ … ≤ ∫ (x : ℝ) in lerp A.a A.b K k..lerp A.a A.b K (k + 1), A.w x * c k
  exact intervalIntegral.integral_mono_on b (by ii) (by ii) fun x hx => mul_le_mul_of_nonneg_left (l k hk x hx) (A.w0 x ⟨a.trans hx.1, hx.2.trans d⟩)
def aa (f : ℝ → ℝ → ℝ) := av A fun x => av B fun y => f x y
lemma cell {m p n P Q L K H μ : ℝ} (lA : Lk A m p) (lB : Lk B n n) (pA : Po A P) (pB : Po B Q) (P0 : 0 ≤ P) (L0 : 0 ≤ L) (q1 : 0 ≤ K-L*P) (q2 : 0 ≤ K-L*Q)
    (f g h V W : ℝ → ℝ → ℝ) (cf : Continuous fun p : ℝ × ℝ => f p.1 p.2) (cg : Continuous fun p : ℝ × ℝ => g p.1 p.2) (ch : Continuous fun p : ℝ × ℝ => h p.1 p.2) (cV : Continuous fun p : ℝ × ℝ => V p.1 p.2) (cW : Continuous fun p : ℝ × ℝ => W p.1 p.2)
    (dg : ∀ x y, HasDerivAt (f · y) (g x y) x) (dh : ∀ x y, HasDerivAt (f x) (h x y) y)
    (hV : ∀ x ∈ Icc A.a A.b, ∀ y ∈ Icc B.a B.b, ∀ f U : ℝ, V x y*f^2 ≤ L*f^2 + (2*(μ-L)*U)*f + U^2*(W x y+(L-2*μ))) (hW : aa A B W ≤ H) :
    (K-L*P)*(p*(av B (f A.b)-aa A B f)^2+m*(av B (f A.a)-aa A B f)^2) + (K-L*Q)*(n*(av A (f · B.b)-aa A B f)^2+n*(av A (f · B.a)-aa A B f)^2) - H*aa A B f^2 ≤ aa A B fun x y => K*(g x y^2+h x y^2)-V x y*f x y^2 := by
  have d1 := av_der B f g dg cf cg
  --> d1 : ∀ (x : ℝ), HasDerivAt (fun x => av B (f x)) (av B (g x)) x
  have d2 := av_der A (fun y x => f x y) (fun y x => h x y) (fun y x => dh x y) fp fp
  --> d2 : ∀ (x : ℝ), HasDerivAt (fun x => av A fun x_1 => f x_1 x) (av A fun x_1 => h x_1 x) x
  have j1 := av_le A (fun x _ => av_sq B (f := g x) fp)
  --> j1 : (av A fun x => av B (g x) ^ 2) ≤ av A fun x => av B fun x_1 => g x x_1 ^ 2
  have j2 := av_le B (fun y _ => av_sq A (f := (h · y)) fp)
  --> j2 : (av B fun y => (av A fun x => h x y) ^ 2) ≤ av B fun y => av A fun x => h x y ^ 2
  have a1 := (lA _ _ d1 fp).trans j1
  --> a1 : p * (av B (f A.b) - av A fun x => av B (f x)) ^ 2 + m * (av B (f A.a) - av A fun x => av B (f x)) ^ 2 ≤ av A fun x => av B fun x_1 => g x x_1 ^ 2
  have a2 := (lB _ _ d2 fp).trans j2
  --> a2 : n * ((av A fun x => f x B.b) - av B fun x => av A fun x_1 => f x_1 x) ^ 2 + n * ((av A fun x => f x B.a) - av B fun x => av A fun x_1 => f x_1 x) ^ 2 ≤ av B fun y => av A fun x => h x y ^ 2
  rw [← av_swap A B f cf, ← av_swap A B (fun x y => h x y^2) fp] at a2
  --> a2 : n * ((av A fun x => f x B.b) - av A fun x => av B (f x)) ^ 2 + n * ((av A fun x => f x B.a) - av A fun x => av B (f x)) ^ 2 ≤ av A fun x => av B fun y => h x y ^ 2
  have b1 := (pA _ _ d1 fp).trans (mul_le_mul_of_nonneg_left j1 P0)
  --> b1 : (av A fun x => av B (f x) ^ 2) - (av A fun x => av B (f x)) ^ 2 ≤ P * av A fun x => av B fun x_1 => g x x_1 ^ 2
  have b2 := av_le A (fun x _ => pB (f x) (h x) (dh x) fp)
  --> b2 : (av A fun x => (av B fun x_1 => f x x_1 ^ 2) - av B (f x) ^ 2) ≤ av A fun x => Q * av B fun x_1 => h x x_1 ^ 2
  have v := av_le A (fun x hx => av_le B (fun y hy => hV x hx y hy (f x y) (aa A B f)))
  --> v : (av A fun x => av B fun y => V x y * f x y ^ 2) ≤ av A fun x => av B fun y => L * f x y ^ 2 + 2 * (μ - L) * aa A B f * f x y + aa A B f ^ 2 * (W x y + (L - 2 * μ))
  avs at v b2
  --> v : … ≤ ((L * av A fun x => av B fun x_1 => f x x_1 ^ 2) + 2 * (μ - L) * aa A B f * av A fun x => av B (f x)) + aa A B f ^ 2 * ((av A fun x => av B (W x)) + (L - 2 * μ))
  --> b2 : ((av A fun x => av B fun x_1 => f x x_1 ^ 2) - av A fun x => av B (f x) ^ 2) ≤ Q * av A fun x => av B fun x_1 => h x x_1 ^ 2
  unfold aa at *
  --> hW : (av A fun x => av B fun y => W x y) ≤ H
  --> v : … ≤ (… + (2 * (μ - L) * av A fun x => av B fun y => f x y) * av A fun x => av B (f x)) + (av A fun x => av B fun y => f x y) ^ 2 * …
  --> ⊢ (K - L * P) * (p * (av B (f A.b) - av A fun x => av B fun y => f x y) ^ 2 + m * (av B (f A.a) - av A fun x => av B fun y => f x y) ^ 2) + (K - L * Q) * (n * ((av A fun x => f x B.b) - av A fun x => av B fun y => f x y) ^ 2 + n * ((av A fun x => f x B.a) - av A fun x => av B fun y => f x y) ^ 2) - H * (av A fun x => av B fun y => f x y) ^ 2 ≤ av A fun x => av B fun y => (fun x y => …) x y
  avs
  --> ⊢ … ≤ K * ((av A fun x => av B fun x_1 => g x x_1 ^ 2) + av A fun x => av B fun x_1 => h x x_1 ^ 2) - av A fun x => av B fun x_1 => V x x_1 * f x x_1 ^ 2
  linarith [mul_le_mul_of_nonneg_left a1 q1, mul_le_mul_of_nonneg_left a2 q2, mul_le_mul_of_nonneg_left (add_le_add b1 b2) L0, mul_le_mul_of_nonneg_left hW (sq_nonneg (av A fun x => av B (f x)))]
end
@[simps] def Az (a b : ℝ) (h : a < b) : Av := ⟨a, b, fun _ => 1/(b-a), fun x => (x-a)/(b-a), h, fp, fun x => ((hasDerivAt_id' x).sub_const a).div_const _, by simp, div_self (sub_pos.2 h).ne', fun _ _ => (one_div_pos.2 (sub_pos.2 h)).le⟩
@[simps] def Ar (a b : ℝ) (h : a < b ∧ 0 ≤ a) : Av := ⟨a, b, fun x => 2*x/(b^2-a^2), fun x => (x^2-a^2)/(b^2-a^2), h.1, fp, fun x => by simpa using ((hasDerivAt_pow 2 x).sub_const (a^2)).div_const (b^2-a^2), by simp, div_self (by nlinarith), fun x hx => div_nonneg (by linarith [hx.1]) (by nlinarith)⟩
lemma dcub (a c x : ℝ) : HasDerivAt (fun x => (x-a)^2/2-c*(x-a)^3) ((x-a)-3*c*(x-a)^2) x := by
  have := (hasDerivAt_id' x).sub_const a
  --> this : HasDerivAt (fun x => x - a) 1 x
  exact (((this.fun_pow 2).div_const 2).fun_sub ((this.fun_pow 3).const_mul c)).congr_deriv (by norm_num; /-> ⊢ c * (3 * (x - a) ^ 2) = 3 * c * (x - a) ^ 2 -/ ring)
lemma LkZ (a b h) : Lk (Az a b h) (2/(b-a)^2) (2/(b-a)^2) := by
  have p := sub_pos.2 h
  --> p : 0 < b - a
  refine mkLk _ _ _ _ _ _ _ (dcub a 0) (fun x => (dcub b 0 x).fun_neg) ?_ ?_ ?_ <;> dsimp only [Az]
  --> ⊢ ∀ x ∈ Ioo a b, 0 < 1 / (b - a) ∧ 0 ≤ (x - a) / (b - a) ∧ (x - a) / (b - a) ≤ 1 ∧ (x - a) / (b - a) ≤ 1 / (b - a) * (x - a - 3 * 0 * (x - a) ^ 2) ∧ (2 / (b - a) ^ 2) ^ 2 * (1 - (x - a) / (b - a)) ≤ (2 / (b - a) ^ 2) ^ 2 * (1 / (b - a) * -(x - b - 3 * 0 * (x - b) ^ 2))
  · rintro x ⟨c,d⟩
    --> x : ℝ;  c : a < x;  d : x < b
    refine ⟨by positivity, div_nonneg (by linarith) p.le, (div_le_one p).2 (by linarith), le_of_eq ?_, le_of_eq ?_⟩ <;> field_simp <;> ring
  --> ⊢ (2 / (b - a) ^ 2) ^ 2 * ((b - a) ^ 2 / 2 - 0 * (b - a) ^ 3 - ((a - a) ^ 2 / 2 - 0 * (a - a) ^ 3)) = 2 / (b - a) ^ 2
  all_goals field_simp; ring
lemma LkR (a b h) : Lk (Ar a b h) (gm a b) (gp a b) := by
  have p : 0 < b^2-a^2 := by nlinarith
  have b0 : 0 < b := by linarith
  have k (u v : ℝ) (e : v = u) : (1/u)^2*v = 1/u := by subst e; by_cases h : v = 0; simp [h]; /-> h : ¬v = 0  ⊢ (1 / v) ^ 2 * v = 1 / v -/ field_simp
  refine mkLk _ _ _ _ _ _ _ (dcub a (1/(6*b))) (fun x => (dcub b (1/(6*a)) x).fun_neg) ?_ ?_ ?_ <;> dsimp only [Ar]
  --> ⊢ ∀ x ∈ Ioo a b, 0 < 2 * x / (b ^ 2 - a ^ 2) ∧ 0 ≤ (x ^ 2 - a ^ 2) / (b ^ 2 - a ^ 2) ∧ (x ^ 2 - a ^ 2) / (b ^ 2 - a ^ 2) ≤ 1 ∧ (x ^ 2 - a ^ 2) / (b ^ 2 - a ^ 2) ≤ 2 * x / (b ^ 2 - a ^ 2) * (x - a - 3 * (1 / (6 * b)) * (x - a) ^ 2) ∧ gm a b ^ 2 * (1 - (x ^ 2 - a ^ 2) / (b ^ 2 - a ^ 2)) ≤ gm a b ^ 2 * (2 * x / (b ^ 2 - a ^ 2) * -(x - b - 3 * (1 / (6 * a)) * (x - b) ^ 2))
  · rintro x ⟨c,d⟩
    --> x : ℝ;  c : a < x;  d : x < b
    refine ⟨div_pos (by linarith) p, div_nonneg (by nlinarith) p.le, (div_le_one p).2 (by nlinarith), ?_, ?_⟩
    --> ⊢ (x ^ 2 - a ^ 2) / (b ^ 2 - a ^ 2) ≤ 2 * x / (b ^ 2 - a ^ 2) * (x - a - 3 * (1 / (6 * b)) * (x - a) ^ 2)
    · field_simp; /-> ⊢ (x ^ 2 - a ^ 2) * b * 6 ≤ x * 2 * (x - a) * (b * 6 - (x - a) * 3) -/ linarith [mul_nonneg (sub_pos.2 d).le (sq_nonneg (x-a))]
    --> ⊢ gm a b ^ 2 * (1 - (x ^ 2 - a ^ 2) / (b ^ 2 - a ^ 2)) ≤ gm a b ^ 2 * (2 * x / (b ^ 2 - a ^ 2) * -(x - b - 3 * (1 / (6 * a)) * (x - b) ^ 2))
    · by_cases a0 : 0 < a
      --> a0 : 0 < a
      · refine mul_le_mul_of_nonneg_left ?_ (sq_nonneg _)
        --> ⊢ 1 - (x ^ 2 - a ^ 2) / (b ^ 2 - a ^ 2) ≤ 2 * x / (b ^ 2 - a ^ 2) * -(x - b - 3 * (1 / (6 * a)) * (x - b) ^ 2)
        field_simp; /-> ⊢ a * (b ^ 2 - a ^ 2 - (x ^ 2 - a ^ 2)) * 6 ≤ -(x * 2 * (x - b) * (a * 6 - (x - b) * 3)) -/ linarith [mul_nonneg (sub_pos.2 c).le (sq_nonneg (x-b))]
      --> a0 : ¬0 < a
      · simp [gm, a0]
  --> ⊢ gp a b ^ 2 * ((b - a) ^ 2 / 2 - 1 / (6 * b) * (b - a) ^ 3 - ((a - a) ^ 2 / 2 - 1 / (6 * b) * (a - a) ^ 3)) = gp a b
  · exact k _ _ (by ring)
  --> ⊢ gm a b ^ 2 * (-((b - b) ^ 2 / 2 - 1 / (6 * a) * (b - b) ^ 3) - -((a - b) ^ 2 / 2 - 1 / (6 * a) * (a - b) ^ 3)) = gm a b
  · unfold gm; split_ifs
    --> h✝ : 0 < a
    --> ⊢ (1 / ((b - a) ^ 2 / 2 + (b - a) ^ 3 / (6 * a))) ^ 2 * … = 1 / ((b - a) ^ 2 / 2 + (b - a) ^ 3 / (6 * a))
    · exact k _ _ (by ring)
    --> h✝ : ¬0 < a
    --> ⊢ 0 ^ 2 * (-((b - b) ^ 2 / 2 - 1 / (6 * a) * (b - b) ^ 3) - -((a - b) ^ 2 / 2 - 1 / (6 * a) * (a - b) ^ 3)) = 0
    · simp
lemma PoZ (a b h) (H : ℝ) (l : b-a ≤ H) : Po (Az a b h) (H^2/8) := by
  have p := sub_pos.2 h
  --> p : 0 < b - a
  convert mkPo (Az a b h) ((H/(b-a))^2) (sq_nonneg _) (fun x hx _ _ _ => le_mul_of_one_le_left ((Az a b h).w0 x hx) (one_le_pow₀ ((one_le_div p).2 l))) using 1
  --> ⊢ H ^ 2 / 8 = ((Az a b h).b - (Az a b h).a) ^ 2 / 8 * (H / (b - a)) ^ 2
  dsimp only [Az]; /-> ⊢ H ^ 2 / 8 = (b - a) ^ 2 / 8 * (H / (b - a)) ^ 2 -/ field_simp
lemma PoR (a b h) : Po (Ar a b h) ((b-a)^2/8*(2*b/(a+b))) := by
  have p : 0 < b^2-a^2 := by nlinarith
  have b0 : 0 < b := by linarith
  have q : 0 < a+b := by linarith
  refine mkPo (Ar a b h) _ (by positivity) ?_
  --> ⊢ ∀ x ∈ Icc (Ar a b h).a (Ar a b h).b, ∀ t ∈ Icc (Ar a b h).a (Ar a b h).b, x ≤ t ∨ ((Ar a b h).a + (Ar a b h).b) / 2 ≤ t → (Ar a b h).w x ≤ 2 * b / (a + b) * (Ar a b h).w t
  dsimp only [Ar]
  --> ⊢ ∀ x ∈ Icc a b, ∀ t ∈ Icc a b, x ≤ t ∨ (a + b) / 2 ≤ t → 2 * x / (b ^ 2 - a ^ 2) ≤ 2 * b / (a + b) * (2 * t / (b ^ 2 - a ^ 2))
  rintro x ⟨_,_⟩ t ⟨_,_⟩ (_|_) <;> field_simp <;> nlinarith
lemma pipi : -π < π := by linarith [pi_pos]
def At := Az (-π) π pipi
lemma wirt (f g : ℝ → ℝ) (d : ∀ x, HasDerivAt f (g x) x) (c : Continuous g) (p : f π = f (-π)) : av At (fun x => (f x-av At f)^2) ≤ av At fun x => g x^2 := by
  have cf := dcont d
  --> cf : Continuous f
  have P (f : ℝ → ℝ) (c : Continuous f) : HasSum (fun i => ‖fourierCoeffOn pipi (fun x => (f x:ℂ)) i‖^2) (av At fun x => f x^2) := by
    have := hasSum_sq_fourierCoeffOn pipi (f := fun x => (f x:ℂ)) ((memLp_two_iff_integrable_sq_norm (Continuous.aestronglyMeasurable fp)).2 (Continuous.integrableOn_Ioc fp))
    --> this : HasSum (fun i => ‖fourierCoeffOn pipi (fun x => ↑(f x)) i‖ ^ 2) ((π - -π)⁻¹ • ∫ (x : ℝ) in -π..π, ‖↑(f x)‖ ^ 2)
    simpa [av, At] using this
  refine hasSum_le (fun n => ?_) (P _ fp) (P g c)
  --> n : ℤ
  --> ⊢ ‖fourierCoeffOn pipi (fun x => ↑(f x - av At f)) n‖ ^ 2 ≤ ‖fourierCoeffOn pipi (fun x => ↑(g x)) n‖ ^ 2
  gcongr
  --> ⊢ ‖fourierCoeffOn pipi (fun x => ↑(f x - av At f)) n‖ ≤ ‖fourierCoeffOn pipi (fun x => ↑(g x)) n‖
  by_cases h : n = 0
  --> h : n = 0
  · have z : av At (fun x => f x-av At f) = 0 := by avs; /-> ⊢ av At f - av At f = 0 -/ ring
    generalize av At f = U at *
    --> U : ℝ;  z : (av At fun x => f x - U) = 0
    --> ⊢ ‖fourierCoeffOn pipi (fun x => ↑(f x - U)) n‖ ≤ ‖fourierCoeffOn pipi (fun x => ↑(g x)) n‖
    simp only [av, At, Az, intervalIntegral.integral_const_mul] at z
    --> z : 1 / (π - -π) * ∫ (x : ℝ) in -π..π, f x - U = 0
    rw [h, fourierCoeffOn_eq_integral]
    --> ⊢ ‖(1 / (π - -π)) • ∫ (x : ℝ) in -π..π, (fourier (-0)) ↑x • ↑(f x - U)‖ ≤ ‖fourierCoeffOn pipi (fun x => ↑(g x)) 0‖
    simp only [neg_zero, fourier_zero, one_smul, intervalIntegral.integral_ofReal, Complex.real_smul, ← Complex.ofReal_mul, z]
    --> ⊢ ‖↑0‖ ≤ ‖fourierCoeffOn pipi (fun x => ↑(g x)) 0‖
    simp
  --> h : ¬n = 0
  rw [fourierCoeffOn_of_hasDerivAt pipi h (fun x _ => ((d x).sub_const (av At f)).ofReal_comp) (by ii)]
  --> ⊢ ‖1 / (-2 * ↑π * Complex.I * ↑n) * ((fourier (-n)) ↑(-π) * (↑(f π - av At f) - ↑(f (-π) - av At f)) - (↑π - ↑(-π)) * …)‖ ≤ ‖fourierCoeffOn pipi (fun x => ↑(g x)) n‖
  have : (1:ℝ) ≤ |(n:ℝ)| := by exact_mod_cast Int.one_le_abs h
  simp [p, ← two_mul, abs_of_pos pi_pos]
  --> ⊢ |↑n|⁻¹ * (π⁻¹ * 2⁻¹) * (2 * π * …) ≤ ‖fourierCoeffOn pipi (fun x => ↑(g x)) n‖
  field_simp
  --> ⊢ ‖fourierCoeffOn pipi (fun x => ↑(g x)) n‖ ≤ |↑n| * ‖fourierCoeffOn pipi (fun x => ↑(g x)) n‖
  exact le_mul_of_one_le_left (norm_nonneg _) this
section
variable {X : Type*} [NormedAddCommGroup X] [MeasureSpace X] [BorelSpace X] [IsFiniteMeasureOnCompacts (volume : Measure X)] [ProperSpace X]
structure BC (f : X → ℝ) : Prop where
  m : Measurable f
  b : ∃ C, ∀ x, ‖f x‖ ≤ C
  s : ∃ R, ∀ x, f x ≠ 0 → ‖x‖ ≤ R
variable {f g : X → ℝ}
lemma BC.int (h : BC f) : Integrable f := …  -- left out, as it's much like another proof
lemma BC.mul (h : BC f) (k : BC g) : BC fun x => f x*g x := by
  obtain ⟨m,⟨C,b⟩,R,s⟩ := h
  --> m : Measurable f;  C : ℝ;  b : ∀ (x : X), ‖f x‖ ≤ C;  R : ℝ;  s : ∀ (x : X), f x ≠ 0 → ‖x‖ ≤ R
  obtain ⟨D,d⟩ := k.b
  --> D : ℝ;  d : ∀ (x : X), ‖g x‖ ≤ D
  exact ⟨m.mul k.m, ⟨C*D, fun x => norm_mul_le_of_le (b x) (d x)⟩, R, fun x h => s x (left_ne_zero_of_mul h)⟩
lemma BC.cmul (h : BC f) (c : ℝ) : BC fun x => c*f x := by
  obtain ⟨m,⟨C,b⟩,R,s⟩ := h
  --> m : Measurable f;  C : ℝ;  b : ∀ (x : X), ‖f x‖ ≤ C;  R : ℝ;  s : ∀ (x : X), f x ≠ 0 → ‖x‖ ≤ R
  exact ⟨fp, ⟨‖c‖*C, fun x => norm_mul_le_of_le le_rfl (b x)⟩, R, fun x h => s x (right_ne_zero_of_mul h)⟩
lemma BC.add (h : BC f) (k : BC g) : BC fun x => f x+g x := by
  obtain ⟨m,⟨C,b⟩,R,s⟩ := h
  --> m : Measurable f;  C : ℝ;  b : ∀ (x : X), ‖f x‖ ≤ C;  R : ℝ;  s : ∀ (x : X), f x ≠ 0 → ‖x‖ ≤ R
  obtain ⟨n,⟨D,d⟩,S,t⟩ := k
  --> n : Measurable g;  D : ℝ;  d : ∀ (x : X), ‖g x‖ ≤ D;  S : ℝ;  t : ∀ (x : X), g x ≠ 0 → ‖x‖ ≤ S
  exact ⟨m.add n, ⟨C+D, fun x => norm_add_le_of_le (b x) (d x)⟩, max R S, fun x h => by have := s x; have := t x; /-> x : X;  h : f x + g x ≠ 0;  this✝ : f x ≠ 0 → ‖x‖ ≤ R;  this : g x ≠ 0 → ‖x‖ ≤ S  ⊢ ‖x‖ ≤ max R S -/ grind⟩
lemma BC.sum {ι} (s : Finset ι) {f : ι → X → ℝ} (h : ∀ i, BC (f i)) : BC fun x => ∑ i ∈ s, f i x := by
  classical
  induction s using Finset.induction with
  --> ⊢ BC fun x => ∑ i ∈ ∅, f i x
  | empty => exact ⟨by simp, ⟨0, by simp⟩, 0, by simp⟩
  --> a : ι;  n : a ∉ s;  ih : BC fun x => ∑ i ∈ s, f i x  ⊢ BC fun x => ∑ i ∈ insert a s, f i x
  | insert a s n ih => simpa [n] using (h a).add ih
lemma BC.of (h : Continuous f) (k : HasCompactSupport f) : BC f := by
  obtain ⟨R,r⟩ := k.isCompact.isBounded.exists_norm_le
  --> R : ℝ;  r : ∀ x ∈ tsupport f, ‖x‖ ≤ R
  exact ⟨h.measurable, h.bounded_above_of_compact_support k, R, fun x hx => r x (subset_tsupport _ hx)⟩
end
def ee (k : Fin 3) : Space := EuclideanSpace.single k 1
lemma nsq (x : Space) : ‖x‖^2 = x 0^2+x 1^2+x 2^2 := by simp [EuclideanSpace.norm_sq_eq, Fin.sum_univ_three]
lemma dsq (L : Space →L[ℝ] ℝ) : ‖L‖^2 = ∑ k, L (ee k)^2 := by
  simpa [ee] using (EuclideanSpace.basisFun (Fin 3) ℝ).norm_dual L
def cy (t r z : ℝ) : Space := r • (cos t • ee 0 + sin t • ee 1) + z • ee 2
def rh (x : Space) := √(x 0^2+x 1^2)
lemma cy_eq (t r z) : cy t r z = !₂[r*cos t, r*sin t, z] := by ext k; fin_cases k <;> simp [cy, ee]
lemma rh_cy (t r z) (h : 0 ≤ r) : rh (cy t r z) = r := by simp [rh, cy_eq, mul_pow, ← mul_add, h]
lemma z_cy (t r z) : cy t r z 2 = z := by simp [cy_eq]
lemma nrz (x : Space) (R : ℝ) : ‖x-R • ee 2‖ = √(rh x^2+(x 2-R)^2) := by
  rw [← sqrt_sq (norm_nonneg _), nsq, rh, sq_sqrt (by positivity)]; /-> ⊢ √((x - R • ee 2).ofLp 0 ^ 2 + (x - R • ee 2).ofLp 1 ^ 2 + (x - R • ee 2).ofLp 2 ^ 2) = √(x.ofLp 0 ^ 2 + x.ofLp 1 ^ 2 + (x.ofLp 2 - R) ^ 2) -/ simp [ee]
lemma nrz0 (x : Space) : ‖x‖ = √(rh x^2+x 2^2) := by simpa using nrz x 0
def Cl (a b l u : ℝ) : Set Space := {x | rh x ∈ Ico a b ∧ x 2 ∈ Ico l u}
lemma Cl_m (a b l u) : MeasurableSet (Cl a b l u) :=
  (measurableSet_Ico.preimage (f := rh) (by unfold rh; fun_prop)).inter (measurableSet_Ico.preimage (f := fun x : Space => x 2) fp)
lemma Cl_b (a b l u) : ∃ R, ∀ x ∈ Cl a b l u, ‖x‖ ≤ R := by
  refine ⟨√(b^2+(l^2+u^2)), fun x ⟨⟨_,h⟩,_,_⟩ => ?_⟩
  --> x : Space;  x✝ : x ∈ Cl a b l u;  left✝¹ : a ≤ rh x;  h : rh x < b;  left✝ : l ≤ x.ofLp 2
  --> right✝ : x.ofLp 2 < u  ⊢ ‖x‖ ≤ √(b ^ 2 + (l ^ 2 + u ^ 2))
  rw [nrz0]; gcongr
  --> ⊢ 0 ≤ rh x
  · exact sqrt_nonneg _
  --> ⊢ x.ofLp 2 ^ 2 ≤ l ^ 2 + u ^ 2
  · rcases le_total 0 (x 2) with _|_ <;> nlinarith
lemma Cl_i (a b l u) {F : Space → ℝ} (c : Continuous F) : Integrable ((Cl a b l u).indicator F) := by
  obtain ⟨R,h⟩ := Cl_b a b l u
  --> R : ℝ;  h : ∀ x ∈ Cl a b l u, ‖x‖ ≤ R
  exact (integrable_indicator_iff (Cl_m ..)).2 ((c.continuousOn.integrableOn_compact (isCompact_closedBall 0 R)).mono_set fun x hx => by simpa using h x hx)
lemma Cl_bc (a b l u) : BC ((Cl a b l u).indicator fun _ => (1:ℝ)) := by
  obtain ⟨R,h⟩ := Cl_b a b l u
  --> R : ℝ;  h : ∀ x ∈ Cl a b l u, ‖x‖ ≤ R
  exact ⟨measurable_const.indicator (Cl_m ..), ⟨‖(1:ℝ)‖, fun x => norm_indicator_le_norm_self _ _⟩, R, fun x hx => h x (Set.mem_of_indicator_ne_zero hx)⟩
lemma cyl (F : Space → ℝ) (h : Integrable F) : ∫ x, F x = ∫ z, ∫ p in Set.Ioi (0:ℝ) ×ˢ Ioo (-π) π, p.1 * F (cy p.2 p.1 z) := by
  let e : (ℝ × ℝ × ℝ) ≃ᵐ Space := (((MeasurableEquiv.refl ℝ).prodCongr MeasurableEquiv.finTwoArrow.symm).trans (MeasurableEquiv.piFinSuccAbove (fun _ : Fin 3 => ℝ) 2).symm).trans (MeasurableEquiv.toLp 2 _)
  have m : MeasurePreserving e (volume.prod volume) volume := (PiLp.volume_preserving_toLp (Fin 3)).comp ((volume_preserving_piFinSuccAbove (fun _ : Fin 3 => ℝ) 2).symm.comp ((MeasurePreserving.id volume).prod (volume_preserving_finTwoArrow ℝ).symm))
  rw [← m.integral_comp', integral_prod (fun x => F (e x)) (m.integrable_comp_of_integrable h)]
  --> ⊢ ∫ (x : ℝ) (y : ℝ × ℝ), F (e (x, y)) = …
  congr 1; ext z
  --> z : ℝ
  --> ⊢ ∫ (y : ℝ × ℝ), F (e (z, y)) = ∫ (p : ℝ × ℝ) in Set.Ioi 0 ×ˢ Ioo (-π) π, p.1 * F (cy p.2 p.1 z)
  rw [← integral_comp_polarCoord_symm]
  --> ⊢ ∫ (p : ℝ × ℝ) in polarCoord.target, p.1 • F (e (z, ↑polarCoord.symm p)) = …
  congr 1; ext p; rw [smul_eq_mul, cy_eq]; congr 2; ext k; /-> p : ℝ × ℝ;  k : Fin 3  ⊢ (e (z, ↑polarCoord.symm p)).ofLp k = !₂[p.1 * cos p.2, p.1 * sin p.2, z].ofLp k -/ fin_cases k <;> rfl
lemma Cl_int (a b l u h k) (F : Space → ℝ) (c : Continuous F) : ∫ x, (Cl a b l u).indicator F x = π*(b^2-a^2)*(u-l) * av At fun t => aa (Ar a b h) (Az l u k) fun r z => F (cy t r z) := by
  have e (z) : ∫ p in Set.Ioi (0:ℝ) ×ˢ Ioo (-π) π, p.1 * (Cl a b l u).indicator F (cy p.2 p.1 z) = (Ico l u).indicator (fun z => ∫ r in Ioo a b, ∫ t in Ioo (-π) π, r*F (cy t r z)) z := by
    by_cases hz : z ∈ Ico l u
    swap
    --> hz : z ∉ Ico l u
    · simp only [Set.indicator, Cl, Set.mem_setOf_eq, z_cy, hz]; /-> ⊢ (∫ (p : ℝ × ℝ) in Set.Ioi 0 ×ˢ Ioo (-π) π, p.1 * if rh (cy p.2 p.1 z) ∈ Ico a b ∧ False then F (cy p.2 p.1 z) else 0) = if False then … else 0 -/ simp
    --> hz : z ∈ Ico l u
    rw [setIntegral_congr_fun (g := (Ico a b ×ˢ Set.univ).indicator fun p : ℝ × ℝ => p.1*F (cy p.2 p.1 z)) (measurableSet_Ioi.prod measurableSet_Ioo) (fun p hp => by simp [Set.indicator, Cl, z_cy, rh_cy _ _ _ (le_of_lt hp.1), hz.1, hz.2]), setIntegral_indicator (measurableSet_Ico.prod .univ), Set.prod_inter_prod, Set.inter_univ, Set.indicator_of_mem hz, Measure.volume_eq_prod, setIntegral_prod]
    --> ⊢ ∫ (x : ℝ) in Set.Ioi 0 ∩ Ico a b, ∫ (y : ℝ) in Ioo (-π) π, (x, y).1 * F (cy (x, y).2 (x, y).1 z) = …
    · apply setIntegral_congr_set
      --> ⊢ Set.Ioi 0 ∩ Ico a b =ᵐ[volume] Ioo a b
      filter_upwards [volume.ae_ne a] with x hx
      --> x : ℝ;  hx : x ≠ a  ⊢ (Set.Ioi 0 ∩ Ico a b) x = Ioo a b x
      change (0 < x ∧ a ≤ x ∧ x < b) = (a < x ∧ x < b); grind
    --> ⊢ IntegrableOn (fun x => x.1 * F (cy x.2 x.1 z)) ((Set.Ioi 0 ∩ Ico a b) ×ˢ Ioo (-π) π) (volume.prod volume)
    · exact (ContinuousOn.integrableOn_compact (isCompact_Icc.prod isCompact_Icc) (Continuous.continuousOn (by unfold cy; fun_prop))).mono_set (Set.prod_mono (Set.inter_subset_right.trans Set.Ico_subset_Icc_self) Set.Ioo_subset_Icc_self)
  rw [cyl _ (Cl_i _ _ _ _ c)]; simp only [e, aa]
  --> ⊢ ∫ (z : ℝ), (Ico l u).indicator (fun z => ∫ (r : ℝ) in Ioo a b, ∫ (t : ℝ) in Ioo (-π) π, r * F (cy t r z)) z = π * (b ^ 2 - a ^ 2) * (u - l) * av At fun t => av (Ar a b h) fun x => av (Az l u k) fun y => F (cy t x y)
  rw [integral_indicator measurableSet_Ico, integral_Ico_eq_integral_Ioo, av_swap At _ _ (by unfold cy; /-> ⊢ Continuous fun p => av (Az l u k) fun y => F (p.2 • (cos p.1 • ee 0 + sin p.1 • ee 1) + y • ee 2) -/ fun_prop)]
  --> ⊢ ∫ (t : ℝ) in Ioo l u, ∫ (r : ℝ) in Ioo a b, ∫ (t_1 : ℝ) in Ioo (-π) π, r * F (cy t_1 r t) = π * (b ^ 2 - a ^ 2) * (u - l) * av (Ar a b h) fun y => av At fun x => av (Az l u k) fun y_1 => F (cy x y y_1)
  simp only [fun r => av_swap At (Az l u k) (fun t z => F (cy t r z)) (by unfold cy; /-> r : ℝ  ⊢ Continuous fun p => F (r • (cos p.1 • ee 0 + sin p.1 • ee 1) + p.2 • ee 2) -/ fun_prop)]
  --> ⊢ … = π * (b ^ 2 - a ^ 2) * (u - l) * av (Ar a b h) fun y => av (Az l u k) fun y_1 => av At fun x => F (cy x y y_1)
  rw [av_swap _ (Az l u k) _ (by unfold cy; /-> ⊢ Continuous fun p => av At fun x => F (p.1 • (cos x • ee 0 + sin x • ee 1) + p.2 • ee 2) -/ fun_prop)]
  --> ⊢ … = π * (b ^ 2 - a ^ 2) * (u - l) * av (Az l u k) fun y => av (Ar a b h) fun x => av At fun x_1 => F (cy x_1 x y)
  simp only [av, At, Az, Ar, intervalIntegral.integral_of_le k.le, intervalIntegral.integral_of_le h.1.le, intervalIntegral.integral_of_le pipi.le, integral_Ioc_eq_integral_Ioo, ← integral_const_mul]
  --> ⊢ … = ∫ (a_1 : ℝ) in Ioo l u, ∫ (a_2 : ℝ) in Ioo a b, ∫ (a_3 : ℝ) in Ioo (-π) π, π * (b ^ 2 - a ^ 2) * (u - l) * (1 / (u - l) * (2 * a_2 / (b ^ 2 - a ^ 2) * (1 / (π - -π) * F (cy a_3 a_2 a_1)))) ∂volume ∂volume ∂volume
  congr 1; ext z; congr 1; ext r; congr 1; ext t
  --> z r t : ℝ
  --> ⊢ r * F (cy t r z) = π * (b ^ 2 - a ^ 2) * (u - l) * (1 / (u - l) * (2 * r / (b ^ 2 - a ^ 2) * (1 / (π - -π) * F (cy t r z))))
  have p : 0 < b^2-a^2 := by nlinarith
  have := sub_pos.2 k
  --> this : 0 < u - l
  rw [sub_neg_eq_add]; field_simp; /-> ⊢ r * F (cy t r z) * (1 + 1) = r * F (cy t r z) * 2 -/ ring
lemma rigid (v : Space) : ∃ e : Space ≃ₗᵢ[ℝ] Space, e (‖v‖ • ee 2) = v := ⟨_, Submodule.reflection_sub (by simp [ee, norm_smul])⟩
def den (V u : Space → ℝ) (x : Space) := 0.49968*‖fderiv ℝ u x‖^2-V x*u x^2
lemma den_c {V u} (v : Continuous V) (h : ContDiff ℝ 1 u) : Continuous (den V u) := by
  have := h.continuous_fderiv one_ne_zero; have := h.continuous; unfold den; /-> this✝ : Continuous (fderiv ℝ u);  this : Continuous u  ⊢ Continuous fun x => 0.49968 * ‖fderiv ℝ u x‖ ^ 2 - V x * u x ^ 2 -/ fun_prop
lemma den_i {V u} (v : Continuous V) (h : ContDiff ℝ 1 u) (k : HasCompactSupport u) : Integrable (den V u) :=
  (den_c v h).integrable_of_hasCompactSupport (.intro k fun x hx => by simp [den, image_eq_zero_of_notMem_tsupport hx, fderiv_of_notMem_tsupport ℝ hx])
def OB (E : (Space → ℝ) → ℝ) (B : ℝ) := ∃ (ι : Type) (_ : Fintype ι) (χ : ι → Space → ℝ), (∀ a, BC (χ a)) ∧ ∑ a, ∫ x, χ a x*χ a x ≤ B ∧ ∀ u, ContDiff ℝ 1 u → HasCompactSupport u → 0 ≤ E u + ∑ a, (∫ x, χ a x*u x)^2
def Loc (S : Set Space) (V : Space → ℝ) := OB fun u => ∫ x, S.indicator (den V u) x
lemma Loc.mono {S V W B C} (h : Loc S V B) (m : MeasurableSet S) (v : Continuous V) (w : Continuous W) (l : ∀ x ∈ S, W x ≤ V x) (b : B ≤ C) : Loc S W C := by
  obtain ⟨ι,_,χ,p,q,r⟩ := h
  --> ι : Type;  w✝ : Fintype ι;  χ : ι → Space → ℝ;  p : ∀ (a : ι), BC (χ a)
  --> q : ∑ a, ∫ (x : Space), χ a x * χ a x ≤ B
  --> r : ∀ (u : Space → ℝ), ContDiff ℝ 1 u → HasCompactSupport u → 0 ≤ (fun u => ∫ (x : Space), S.indicator (den V u) x) u + ∑ a, (∫ (x : Space), χ a x * u x) ^ 2
  refine ⟨ι,_,χ,p,q.trans b, fun u h k => (r u h k).trans (add_le_add (integral_mono ((den_i v h k).indicator m) ((den_i w h k).indicator m) fun x => Set.indicator_le_indicator' fun hx => ?_) le_rfl)⟩
  --> u : Space → ℝ;  h : ContDiff ℝ 1 u;  k : HasCompactSupport u;  x : Space;  hx : x ∈ S
  --> ⊢ den V u x ≤ den W u x
  unfold den; gcongr; /-> ⊢ W x ≤ V x -/ exact l x hx
lemma Loc.union {S T V B C} (h : Loc S V B) (k : Loc T V C) (m : MeasurableSet S) (n : MeasurableSet T) (v : Continuous V) (d : Disjoint S T) : Loc (S ∪ T) V (B+C) := by
  obtain ⟨ι,_,χ,p,q,r⟩ := h
  --> ι : Type;  w✝ : Fintype ι;  χ : ι → Space → ℝ;  p : ∀ (a : ι), BC (χ a)
  --> q : ∑ a, ∫ (x : Space), χ a x * χ a x ≤ B
  --> r : ∀ (u : Space → ℝ), ContDiff ℝ 1 u → HasCompactSupport u → 0 ≤ (fun u => ∫ (x : Space), S.indicator (den V u) x) u + ∑ a, (∫ (x : Space), χ a x * u x) ^ 2
  obtain ⟨κ,_,χ',p',q',r'⟩ := k
  --> κ : Type;  w✝ : Fintype κ;  χ' : κ → Space → ℝ;  p' : ∀ (a : κ), BC (χ' a)
  --> q' : ∑ a, ∫ (x : Space), χ' a x * χ' a x ≤ C
  --> r' : ∀ (u : Space → ℝ), ContDiff ℝ 1 u → HasCompactSupport u → 0 ≤ (fun u => ∫ (x : Space), T.indicator (den V u) x) u + ∑ a, (∫ (x : Space), χ' a x * u x) ^ 2
  refine ⟨ι ⊕ κ, inferInstance, Sum.elim χ χ', by simp [p,p'], by simpa using add_le_add q q', fun u h k => ?_⟩
  --> u : Space → ℝ;  h : ContDiff ℝ 1 u;  k : HasCompactSupport u
  --> ⊢ 0 ≤ (fun u => ∫ (x : Space), (S ∪ T).indicator (den V u) x) u + ∑ a, (∫ (x : Space), Sum.elim χ χ' a x * u x) ^ 2
  simp only [Set.indicator_union_of_disjoint d, Fintype.sum_sum_type, Sum.elim_inl, Sum.elim_inr]
  --> ⊢ 0 ≤ (∫ (x : Space), S.indicator (den V u) x + T.indicator (den V u) x) + (∑ a₁, (∫ (x : Space), χ a₁ x * u x) ^ 2 + ∑ a₂, (∫ (x : Space), χ' a₂ x * u x) ^ 2)
  rw [integral_add ((den_i v h k).indicator m) ((den_i v h k).indicator n)]; /-> ⊢ 0 ≤ ((∫ (a : Space), S.indicator (den V u) a) + ∫ (a : Space), T.indicator (den V u) a) + … -/ linarith [r u h k, r' u h k]
lemma den_0 {V u x} (h : V x ≤ 0) : 0 ≤ den V u x := by unfold den; /-> ⊢ 0 ≤ 0.49968 * ‖fderiv ℝ u x‖ ^ 2 - V x * u x ^ 2 -/ nlinarith [sq_nonneg (u x), sq_nonneg ‖fderiv ℝ u x‖]
lemma Loc.all {S V B C} (h : Loc S V B) (m : MeasurableSet S) (v : Continuous V) (l : ∀ x ∉ S, V x ≤ 0) (b : B ≤ C) : OB (fun u => ∫ x, den V u x) C := by
  obtain ⟨ι,_,χ,p,q,r⟩ := h
  --> ι : Type;  w✝ : Fintype ι;  χ : ι → Space → ℝ;  p : ∀ (a : ι), BC (χ a)
  --> q : ∑ a, ∫ (x : Space), χ a x * χ a x ≤ B
  --> r : ∀ (u : Space → ℝ), ContDiff ℝ 1 u → HasCompactSupport u → 0 ≤ (fun u => ∫ (x : Space), S.indicator (den V u) x) u + ∑ a, (∫ (x : Space), χ a x * u x) ^ 2
  exact ⟨ι,_,χ,p,q.trans b, fun u h k => (r u h k).trans (add_le_add (integral_mono ((den_i v h k).indicator m) (den_i v h k) (Set.indicator_le_self' fun x hx => den_0 (l x hx))) le_rfl)⟩
lemma Loc.move {S V B} (h : Loc S V B) (e : Space ≃ₗᵢ[ℝ] Space) (A : Space) : Loc {x | e.symm (x-A) ∈ S} (fun x => V (e.symm (x-A))) B := by
  obtain ⟨ι,_,χ,p,q,r⟩ := h
  --> ι : Type;  w✝ : Fintype ι;  χ : ι → Space → ℝ;  p : ∀ (a : ι), BC (χ a)
  --> q : ∑ a, ∫ (x : Space), χ a x * χ a x ≤ B
  --> r : ∀ (u : Space → ℝ), ContDiff ℝ 1 u → HasCompactSupport u → 0 ≤ (fun u => ∫ (x : Space), S.indicator (den V u) x) u + ∑ a, (∫ (x : Space), χ a x * u x) ^ 2
  have I (F : Space → ℝ) : ∫ x, F x = ∫ x, F (e x+A) := by
    rw [← integral_add_right_eq_self F A]; /-> ⊢ ∫ (x : Space), F (x + A) ∂volume = ∫ (x : Space), F (e x + A) -/ exact (e.measurePreserving.integral_comp e.toHomeomorph.measurableEmbedding _).symm
  refine ⟨ι,inferInstance,fun a x => χ a (e.symm (x-A)), fun a => ?_, le_trans (Finset.sum_le_sum fun a _ => by rw [I]; simp) q, fun u h k => ?_⟩
  --> a : ι  ⊢ BC ((fun a x => χ a (e.symm (x - A))) a)
  · obtain ⟨m,⟨C,b⟩,R,s⟩ := p a
    --> m : Measurable (χ a);  C : ℝ;  b : ∀ (x : Space), ‖χ a x‖ ≤ C;  R : ℝ
    --> s : ∀ (x : Space), χ a x ≠ 0 → ‖x‖ ≤ R
    refine ⟨m.comp (Continuous.measurable fp), ⟨C, fun _ => b _⟩, R+‖A‖, fun x hx => ?_⟩
    --> x : Space;  hx : (fun a x => χ a (e.symm (x - A))) a x ≠ 0  ⊢ ‖x‖ ≤ R + ‖A‖
    have := s _ hx; rw [e.symm.norm_map] at this; /-> this : ‖x - A‖ ≤ R -/ linarith [norm_sub_norm_le x A]
  --> u : Space → ℝ;  h : ContDiff ℝ 1 u;  k : HasCompactSupport u
  --> ⊢ 0 ≤ (fun u => ∫ (x : Space), {x | e.symm (x - A) ∈ S}.indicator (den (fun x => V (e.symm (x - A))) u) x) u + ∑ a, (∫ (x : Space), (fun a x => χ a (e.symm (x - A))) a x * u x) ^ 2
  refine (r (fun x => u (e x+A)) (h.comp (e.contDiff.add contDiff_const)) (k.comp_homeomorph (e.toHomeomorph.trans (Homeomorph.addRight A)))).trans (ge_of_eq ?_)
  --> ⊢ … = ((fun u => ∫ (x : Space), S.indicator (den V u) x) fun x => u (e x + A)) + ∑ a, (∫ (x : Space), χ a x * u (e x + A)) ^ 2
  beta_reduce; congr 1
  --> ⊢ … = ∫ (x : Space), S.indicator (den V fun x => u (e x + A)) x
  · rw [I]; congr 1; ext x
    --> x : Space  ⊢ {x | e.symm (x - A) ∈ S}.indicator … (e x + A) = …
    have : fderiv ℝ (fun x => u (e x+A)) x = (fderiv ℝ u (e x+A)).comp (e : Space →L[ℝ] Space) := ((h.differentiable one_ne_zero _).hasFDerivAt.comp x (e.hasFDerivAt.add_const A)).fderiv
    by_cases hx : x ∈ S <;> simp [Set.indicator, den, this, hx]
  --> ⊢ ∑ a, (∫ (x : Space), χ a (e.symm (x - A)) * u x) ^ 2 = ∑ a, (∫ (x : Space), χ a x * u (e x + A)) ^ 2
  · congr 1; ext a; rw [I]; /-> a : ι  ⊢ (∫ (x : Space), χ a (e.symm (e x + A - A)) * u (e x + A)) ^ 2 = (∫ (x : Space), χ a x * u (e x + A)) ^ 2 -/ simp
lemma sle {n : ℕ} {f g : ℕ → ℝ} (h : ∀ i < n, f i ≤ g i) : ∑ i ∈ range n, f i ≤ ∑ i ∈ range n, g i := Finset.sum_le_sum fun i hi => h i (Finset.mem_range.1 hi)
lemma seq' {n : ℕ} {f g : ℕ → ℝ} (h : ∀ i < n, f i = g i) : ∑ i ∈ range n, f i = ∑ i ∈ range n, g i := Finset.sum_congr rfl fun i hi => h i (Finset.mem_range.1 hi)
def qf (n : ℕ) (v : ℕ → ℝ) (m : ℕ → ℕ → ℝ) := ∑ p ∈ range n, ∑ q ∈ range n, v p*m p q*v q
lemma qf_add (n v) (a b : ℕ → ℕ → ℝ) : qf n v (fun p q => a p q+b p q) = qf n v a+qf n v b := by simp [qf, mul_add, add_mul, Finset.sum_add_distrib]
lemma qf_sub (n v) (a b : ℕ → ℕ → ℝ) : qf n v (fun p q => a p q-b p q) = qf n v a-qf n v b := by simp [qf, mul_sub, sub_mul]
lemma qf_sum (n v r) (a : ℕ → ℕ → ℕ → ℝ) : qf n v (fun p q => ∑ k ∈ range r, a k p q) = ∑ k ∈ range r, qf n v (a k) := by
  simp only [qf, Finset.mul_sum, Finset.sum_mul]; rw [Finset.sum_comm (s := range r)]; exact seq' fun _ _ => Finset.sum_comm
lemma win (N s n) (f : ℕ → ℝ) (h : s+n ≤ N) (z : ∀ p < N, ¬ (s ≤ p ∧ p < s+n) → f p = 0) : ∑ p ∈ range N, f p = ∑ i ∈ range n, f (s+i) := by
  rw [← Finset.sum_subset (s₁ := Finset.Ico s (s+n)) (by intro x; simp; omega) (fun p a b => z p (by simpa using a) (by simpa using b)), Finset.sum_Ico_eq_sum_range]; simp
lemma qf_sh (N v s t n) (c : ℕ → ℝ) (h : s+n ≤ N) (k : t+n ≤ N) : qf N v (fun p q => if s ≤ p ∧ p < s+n ∧ q = t+(p-s) then c (p-s) else 0) = ∑ i ∈ range n, v (s+i)*c i*v (t+i) := by
  rw [qf, win N s n _ h (fun p _ h => by simp only [← and_assoc, h]; /-> p : ℕ;  x✝ : p < N;  h : ¬(s ≤ p ∧ p < s + n)  ⊢ ∑ x ∈ range N, (v p * if False ∧ x = t + (p - s) then c (p - s) else 0) * v x = 0 -/ simp)]
  --> ⊢ ∑ i ∈ range n, ∑ q ∈ range N, (v (s + i) * if s ≤ s + i ∧ s + i < s + n ∧ q = t + (s + i - s) then c (s + i - s) else 0) * v q = …
  exact seq' fun i hi => by simp [hi, show t+i < N by omega]
def qc (m t : ℕ) (X : ℕ → ℕ → ℝ) (j i : ℕ) := (dg t j i+m*an t j i)*X j i^2+l1 t j i*(X j i-X j (i+1))^2+l2 t j i*(X j i-X (j+1) i)^2
def S2 (t : ℕ) (f : ℕ → ℕ → ℝ) := ∑ j ∈ range (nz t), ∑ i ∈ range (nx t), f j i
lemma disc (m r t) (N0 : 0 < nz t) (h : ∀ j < nz t, psd (2*(nx t+r)) (mat m r t j)) (X : ℕ → ℕ → ℝ) (z : ∀ i, X (nz t) i = 0) : 0 ≤ S2 t (qc m t X) + ∑ a ∈ range r, S2 t (fun j i => kk t a j i*X j i)^2 := by
  by_cases n0 : nx t = 0
  --> n0 : nx t = 0
  · simp [S2, n0]
  --> n0 : ¬nx t = 0
  obtain ⟨d,hd⟩ : ∃ d, nx t+r = d := ⟨_,rfl⟩
  let Y (j p : ℕ) := if p < nx t then X j p else ∑ k ∈ range j, ∑ i ∈ range (nx t), kk t (p-nx t) k i*X k i
  let P j := qf d (Y j) (PP m t j)
  have row (j) (hj : j < nz t) : P j-P (j+1) ≤ ∑ i ∈ range (nx t), qc m t X j i := by
    let v p := if p < d then Y j p else Y (j+1) (p-d)
    have v1 (p) (h : p < d) : v p = Y j p := if_pos h
    have v2 (p) : v (d+p) = Y (j+1) p := by simp [v]
    have v3 (p) (h : p < nx t) : v p = X j p := (v1 p (by omega)).trans (if_pos h)
    have H : 0 ≤ qf _ v (fun p q => mat m r t j p q) := h j hj v
    --> H : 0 ≤ qf (2 * (nx t + r)) v fun p q => mat m r t j p q
    clear_value v
    simp only [mat, hd, qf_add, qf_sub, qf_sum] at H
    --> H : 0 ≤ (((∑ k ∈ range 5, qf (2 * d) v fun p q => if o1 d k ≤ p ∧ p < o1 d k + nx t ∧ q = o2 d k + (p - o1 d k) then co m t j k (p - o1 d k) else 0) + ∑ k ∈ range r, qf (2 * d) v fun p q => 100000000 * lam t d j k p * lam t d j k q) + qf (2 * d) v fun p q => if d ≤ p ∧ d ≤ q then PP m t (j + 1) (p - d) (q - d) else 0) - qf (2 * d) v fun p q => if p < d ∧ q < d then PP m t j p q else 0
    have fin {a b c e A C E : ℝ} (H : 0 ≤ a+b+c-e) (_ : a = A) (_ : b = 0) (_ : c = C) (_ : e = E) : E-C ≤ A := by linarith
    refine fin H ?_ ?_ ?_ ?_ <;> clear H fin
    --> ⊢ (∑ k ∈ range 5, qf (2 * d) v fun p q => if o1 d k ≤ p ∧ p < o1 d k + nx t ∧ q = o2 d k + (p - o1 d k) then co m t j k (p - o1 d k) else 0) = ∑ i ∈ range (nx t), qc m t X j i
    · rw [seq' fun k _ => qf_sh _ v _ _ _ (co m t j k) (by unfold o1; split_ifs <;> omega) (by unfold o2; split_ifs <;> omega), Finset.sum_comm]
      --> ⊢ ∑ y ∈ range (nx t), ∑ x ∈ range 5, v (o1 d x + y) * co m t j x y * v (o2 d x + y) = ∑ i ∈ range (nx t), qc m t X j i
      refine seq' fun i hi => ?_
      --> i : ℕ;  hi : i < nx t  ⊢ ∑ x ∈ range 5, v (o1 d x + i) * co m t j x i * v (o2 d x + i) = qc m t X j i
      simp [Finset.sum_range_succ, o1, o2, co, v2, v3 i hi, Y, hi, qc, add_comm 1 i]
      --> ⊢ X j i * (dg t j i + ↑m * an t j i + l1 t j i + l2 t j i) * X j i + -(X j i * (2 * l1 t j i) * v (i + 1)) + v (i + 1) * l1 t j i * v (i + 1) + -(X j i * (2 * l2 t j i) * X (j + 1) i) + X (j + 1) i * l2 t j i * X (j + 1) i = (dg t j i + ↑m * an t j i) * X j i ^ 2 + l1 t j i * (X j i - X j (i + 1)) ^ 2 + l2 t j i * (X j i - X (j + 1) i) ^ 2
      by_cases l : i+1 < nx t
      --> l : i + 1 < nx t
      · rw [v3 _ l]; /-> ⊢ … + -(X j i * (2 * l1 t j i) * X j (i + 1)) + X j (i + 1) * l1 t j i * X j (i + 1) + … + … = … -/ ring
      --> l : ¬i + 1 < nx t
      · simp only [l1, if_neg l]; /-> ⊢ X j i * (dg t j i + ↑m * an t j i + 0 + l2 t j i) * X j i + -(X j i * (2 * 0) * v (i + 1)) + v (i + 1) * 0 * v (i + 1) + … + … = … + 0 * (X j i - X j (i + 1)) ^ 2 + … -/ ring
    --> ⊢ (∑ k ∈ range r, qf (2 * d) v fun p q => 100000000 * lam t d j k p * lam t d j k q) = 0
    · refine Finset.sum_eq_zero fun a ha => ?_
      --> a : ℕ;  ha : a ∈ range r  ⊢ (qf (2 * d) v fun p q => 100000000 * lam t d j a p * lam t d j a q) = 0
      rw [Finset.mem_range] at ha
      --> ha : a < r
      have : ∑ p ∈ range (2*d), lam t d j a p*v p = 0 := by
        simp only [lam, sub_mul, add_mul, Finset.sum_add_distrib, Finset.sum_sub_distrib]
        --> ⊢ ∑ x ∈ range (2 * d), (if x < nx t then kk t a j x else 0) * v x + ∑ x ∈ range (2 * d), (if x = nx t + a then 1 else 0) * v x - ∑ x ∈ range (2 * d), (if x = d + (nx t + a) then 1 else 0) * v x = 0
        rw [win (2*d) 0 (nx t) _ (by omega) (fun p _ h => by rw [if_neg (by omega), zero_mul]), seq' (n := nx t) (g := fun i => kk t a j i*X j i) (fun i hi => by simp [hi, v3])]
        --> ⊢ ∑ i ∈ range (nx t), kk t a j i * X j i + … - … = 0
        simp [show nx t+a < 2*d by omega, show d+(nx t+a) < 2*d by omega, v2, v1 (nx t+a) (by omega), Y, Finset.sum_range_succ]; /-> ⊢ … + ∑ x ∈ range j, ∑ x_1 ∈ range (nx t), kk t a x x_1 * X x x_1 - (∑ x ∈ range j, ∑ x_1 ∈ range (nx t), kk t a x x_1 * X x x_1 + ∑ i ∈ range (nx t), kk t a j i * X j i) = 0 -/ ring
      simp only [qf, mul_assoc, ← Finset.mul_sum, this]; /-> ⊢ ∑ x ∈ range (2 * d), v x * (100000000 * (lam t d j a x * 0)) = 0 -/ simp
    --> ⊢ (qf (2 * d) v fun p q => if d ≤ p ∧ d ≤ q then PP m t (j + 1) (p - d) (q - d) else 0) = P (j + 1)
    · rw [qf, win _ d d _ (by omega) (fun p _ _ => by simp [show ¬ d ≤ p by omega])]
      --> ⊢ ∑ i ∈ range d, ∑ q ∈ range (2 * d), (v (d + i) * if d ≤ d + i ∧ d ≤ q then PP m t (j + 1) (d + i - d) (q - d) else 0) * v q = P (j + 1)
      refine seq' fun p hp => ?_
      --> p : ℕ;  hp : p < d
      --> ⊢ ∑ q ∈ range (2 * d), (v (d + p) * if d ≤ d + p ∧ d ≤ q then PP m t (j + 1) (d + p - d) (q - d) else 0) * v q = ∑ q ∈ range d, Y (j + 1) p * PP m t (j + 1) p q * Y (j + 1) q
      rw [win _ d d _ (by omega) (fun p _ _ => by simp [show ¬ d ≤ p by omega])]; /-> ⊢ ∑ i ∈ range d, (v (d + p) * if d ≤ d + p ∧ d ≤ d + i then PP m t (j + 1) (d + p - d) (d + i - d) else 0) * v (d + i) = … -/ simp [v2]
    --> ⊢ (qf (2 * d) v fun p q => if p < d ∧ q < d then PP m t j p q else 0) = P j
    · rw [qf, win _ 0 d _ (by omega) (fun p _ _ => by simp [show ¬ p < d by omega])]
      --> ⊢ ∑ i ∈ range d, ∑ q ∈ range (2 * d), (v (0 + i) * if 0 + i < d ∧ q < d then PP m t j (0 + i) q else 0) * v q = P j
      refine seq' fun p hp => ?_
      --> p : ℕ;  hp : p < d
      --> ⊢ ∑ q ∈ range (2 * d), (v (0 + p) * if 0 + p < d ∧ q < d then PP m t j (0 + p) q else 0) * v q = ∑ q ∈ range d, Y j p * PP m t j p q * Y j q
      rw [win _ 0 d _ (by omega) (fun p _ _ => by simp [show ¬ p < d by omega])]
      --> ⊢ ∑ i ∈ range d, (v (0 + p) * if 0 + p < d ∧ 0 + i < d then PP m t j (0 + p) (0 + i) else 0) * v (0 + i) = …
      exact seq' fun q hq => by simp [hp,hq,v1]
  have H := sle row
  --> H : ∑ i ∈ range (nz t), (P i - P (i + 1)) ≤ ∑ i ∈ range (nz t), ∑ i_1 ∈ range (nx t), qc m t X i i_1
  rw [Finset.sum_range_sub'] at H
  --> H : P 0 - P (nz t) ≤ ∑ i ∈ range (nz t), ∑ i_1 ∈ range (nx t), qc m t X i i_1
  have a : P 0 = 0 := Finset.sum_eq_zero fun p _ => Finset.sum_eq_zero fun q _ => by
    --> p : ℕ;  x✝¹ : p ∈ range d;  q : ℕ;  x✝ : q ∈ range d  ⊢ Y 0 p * PP m t 0 p q * Y 0 q = 0
    by_cases h : p < nx t
    --> h : p < nx t
    · simp [PP, N0.ne, h.not_ge]
    --> h : ¬p < nx t
    · simp [Y, h]
  have b : P (nz t) = ∑ p ∈ range d, Y (nz t) p^2 := seq' fun p hp => by simp [PP, hp, sq]
  rw [win d (nx t) r _ hd.le (fun p _ _ => by simp [Y, z, show p < nx t by omega])] at b
  --> b : P (nz t) = ∑ i ∈ range r, Y (nz t) (nx t + i) ^ 2
  simp [Y] at b
  --> b : P (nz t) = ∑ x ∈ range r, (∑ x_1 ∈ range (nz t), ∑ x_2 ∈ range (nx t), kk t x x_1 x_2 * X x_1 x_2) ^ 2
  unfold S2; /-> ⊢ 0 ≤ ∑ j ∈ range (nz t), ∑ i ∈ range (nx t), qc m t X j i + ∑ a ∈ range r, (∑ j ∈ range (nz t), ∑ i ∈ range (nx t), (fun j i => kk t a j i * X j i) j i) ^ 2 -/ linarith
lemma links (n : ℕ) (p m X F : ℕ → ℝ) (h : ∀ i < n, 0 ≤ p i ∧ 0 ≤ m i) : ∑ i ∈ range n, (if i+1 < n then ser (p i) (m (i+1)) else 0)*(X i-X (i+1))^2 ≤ ∑ i ∈ range n, (p i*(F (i+1)-X i)^2+m i*(F i-X i)^2) := by
  cases n with
  --> h : ∀ i < 0, 0 ≤ p i ∧ 0 ≤ m i
  --> ⊢ ∑ i ∈ range 0, (if i + 1 < 0 then ser (p i) (m (i + 1)) else 0) * (X i - X (i + 1)) ^ 2 ≤ ∑ i ∈ range 0, …
  | zero => simp
  | succ n =>
  --> h : ∀ i < n + 1, 0 ≤ p i ∧ 0 ≤ m i
  --> ⊢ ∑ i ∈ range (n + 1), (if i + 1 < n + 1 then ser (p i) (m (i + 1)) else 0) * (X i - X (i + 1)) ^ 2 ≤ ∑ i ∈ range (n + 1), …
  rw [Finset.sum_add_distrib, Finset.sum_range_succ, Finset.sum_range_succ, Finset.sum_range_succ', if_neg (lt_irrefl _)]
  --> ⊢ ∑ x ∈ range n, (if x + 1 < n + 1 then ser (p x) (m (x + 1)) else 0) * (X x - X (x + 1)) ^ 2 + 0 * (X n - X (n + 1)) ^ 2 ≤ ∑ x ∈ range n, p x * (F (x + 1) - X x) ^ 2 + p n * (F (n + 1) - X n) ^ 2 + (∑ k ∈ range n, m (k + 1) * (F (k + 1) - X (k + 1)) ^ 2 + m 0 * (F 0 - X 0) ^ 2)
  have := sle (n := n) (f := fun i => (if i+1 < n+1 then ser (p i) (m (i+1)) else 0)*(X i-X (i+1))^2) (g := fun i => p i*(F (i+1)-X i)^2+m (i+1)*(F (i+1)-X (i+1))^2) fun i hi => by
    --> i : ℕ;  hi : i < n
    --> ⊢ (if i + 1 < n + 1 then ser (p i) (m (i + 1)) else 0) * (X i - X (i + 1)) ^ 2 ≤ p i * (F (i + 1) - X i) ^ 2 + m (i + 1) * (F (i + 1) - X (i + 1)) ^ 2
    have a := (h i (by omega)).1
    --> a : 0 ≤ p i
    have b := (h (i+1) (by omega)).2
    --> b : 0 ≤ m (i + 1)
    rw [if_pos (by omega), ser, div_mul_eq_mul_div, div_le_iff₀ (by positivity)]
    --> ⊢ p i * m (i + 1) * (X i - X (i + 1)) ^ 2 ≤ (p i * (F (i + 1) - X i) ^ 2 + …) * (p i + m (i + 1) + 1e-20)
    linarith [sq_nonneg (p i*(F (i+1)-X i)+m (i+1)*(F (i+1)-X (i+1))), mul_nonneg a (sq_nonneg (F (i+1)-X i)), mul_nonneg b (sq_nonneg (F (i+1)-X (i+1)))]
  --> this : ∑ i ∈ range n, (if i + 1 < n + 1 then ser (p i) (m (i + 1)) else 0) * (X i - X (i + 1)) ^ 2 ≤ ∑ i ∈ range n, (p i * (F (i + 1) - X i) ^ 2 + m (i + 1) * (F (i + 1) - X (i + 1)) ^ 2)
  rw [Finset.sum_add_distrib] at this
  --> this : … ≤ ∑ x ∈ range n, p x * (F (x + 1) - X x) ^ 2 + ∑ x ∈ range n, m (x + 1) * (F (x + 1) - X (x + 1)) ^ 2
  linarith [mul_nonneg (h n (by omega)).1 (sq_nonneg (F (n+1)-X n)), mul_nonneg (h 0 (by omega)).2 (sq_nonneg (F 0-X 0))]
lemma S2_le {t} {f g : ℕ → ℕ → ℝ} (h : ∀ j < nz t, ∀ i < nx t, f j i ≤ g j i) : S2 t f ≤ S2 t g := sle fun j hj => sle (h j hj)
lemma S2_av (A t) (f : ℝ → ℕ → ℕ → ℝ) (h : ∀ j i, Continuous (f · j i)) : av A (fun x => S2 t (f x)) = S2 t fun j i => av A (f · j i) := by
  unfold S2; rw [av_sum _ _ fun j => continuous_finset_sum _ fun i _ => h j i]; /-> ⊢ (∑ i ∈ range (nz t), av A fun a => ∑ i_1 ∈ range (nx t), f a i i_1) = ∑ j ∈ range (nz t), ∑ i ∈ range (nx t), (fun j i => av A fun x => f x j i) j i -/ exact seq' fun j _ => av_sum _ _ (h j)
def fc (t : ℕ) (X F G : ℕ → ℕ → ℝ) (j i : ℕ) := dg t j i*X j i^2+(cp t j i*(F j (i+1)-X j i)^2+cm t j i*(F j i-X j i)^2)+(cz t j i*(G (j+1) i-X j i)^2+cz t j i*(G j i-X j i)^2)
lemma ang (t) (N0 : 0 < nz t) (h : ∀ j < nz t, psd (2*(nx t+rk t)) (mat 0 (rk t) t j) ∧ psd (2*nx t) (mat 1 0 t j))
    (p : ∀ j < nz t, ∀ i < nx t, (0 ≤ cp t j i ∧ 0 ≤ cm t j i) ∧ 0 ≤ cz t j i ∧ 0 ≤ an t j i)
    (X Y F G : ℝ → ℕ → ℕ → ℝ) (z : ∀ x i, X x (nz t) i = 0) (d : ∀ j i x, HasDerivAt (X · j i) (Y x j i) x) (cY : ∀ j i, Continuous (Y · j i)) (cF : ∀ j i, Continuous (F · j i)) (cG : ∀ j i, Continuous (G · j i)) (per : ∀ j i, X π j i = X (-π) j i) :
    0 ≤ S2 t (fun j i => av At fun x => fc t (X x) (F x) (G x) j i+an t j i*Y x j i^2) + ∑ a ∈ range (rk t), S2 t (fun j i => kk t a j i*av At (X · j i))^2 := by
  have cX (j i) := dcont (d j i)
  --> cX : ∀ (j i : ℕ), Continuous fun x => X x j i
  have a := disc 0 _ t N0 (fun j hj => (h j hj).1) (fun j i => av At (X · j i)) (by simp [z, av_c])
  --> a : 0 ≤ S2 t (qc 0 t fun j i => av At fun x => X x j i) + ∑ a ∈ range (rk t), (S2 t fun j i => kk t a j i * av At fun x => X x j i) ^ 2
  have b (x) : 0 ≤ S2 t (qc 1 t fun j i => X x j i-av At (X · j i)) := by
    simpa using disc 1 0 t N0 (fun j hj => (h j hj).2) (fun j i => X x j i-av At (X · j i)) (by simp [z, av_c])
  have c (x) : S2 t (qc 0 t (X x)) ≤ S2 t (fc t (X x) (F x) (G x)) := by
    have u := sle fun j hj => links (nx t) (cp t j) (cm t j) (X x j) (F x j) fun i hi => (p j hj i hi).1
    --> u : ∑ i ∈ range (nz t), ∑ i_1 ∈ range (nx t), (if i_1 + 1 < nx t then ser (cp t i i_1) (cm t i (i_1 + 1)) else 0) * (X x i i_1 - X x i (i_1 + 1)) ^ 2 ≤ ∑ i ∈ range (nz t), ∑ i_1 ∈ range (nx t), (cp t i i_1 * (F x i (i_1 + 1) - X x i i_1) ^ 2 + cm t i i_1 * (F x i i_1 - X x i i_1) ^ 2)
    have v := sle fun i hi => links (nz t) (cz t · i) (cz t · i) (X x · i) (G x · i) fun j hj => ⟨(p j hj i hi).2.1, (p j hj i hi).2.1⟩
    --> v : ∑ i ∈ range (nx t), ∑ i_1 ∈ range (nz t), (if i_1 + 1 < nz t then ser (cz t i_1 i) (cz t (i_1 + 1) i) else 0) * (X x i_1 i - X x (i_1 + 1) i) ^ 2 ≤ ∑ i ∈ range (nx t), ∑ i_1 ∈ range (nz t), (cz t i_1 i * (G x (i_1 + 1) i - X x i_1 i) ^ 2 + cz t i_1 i * (G x i_1 i - X x i_1 i) ^ 2)
    rw [Finset.sum_comm, Finset.sum_comm (s := range (nx t))] at v
    --> v : ∑ y ∈ range (nz t), ∑ x_1 ∈ range (nx t), (if y + 1 < nz t then ser (cz t y x_1) (cz t (y + 1) x_1) else 0) * (X x y x_1 - X x (y + 1) x_1) ^ 2 ≤ ∑ y ∈ range (nz t), ∑ x_1 ∈ range (nx t), (cz t y x_1 * (G x (y + 1) x_1 - X x y x_1) ^ 2 + cz t y x_1 * (G x y x_1 - X x y x_1) ^ 2)
    simp only [S2, qc, fc, l1, l2, Finset.sum_add_distrib, Nat.cast_zero, zero_mul, add_zero] at u v ⊢
    --> u : … ≤ ∑ x_1 ∈ range (nz t), ∑ x_2 ∈ range (nx t), cp t x_1 x_2 * (F x x_1 (x_2 + 1) - X x x_1 x_2) ^ 2 + ∑ x_1 ∈ range (nz t), ∑ x_2 ∈ range (nx t), cm t x_1 x_2 * (F x x_1 x_2 - X x x_1 x_2) ^ 2
    --> v : … ≤ ∑ x_1 ∈ range (nz t), ∑ x_2 ∈ range (nx t), cz t x_1 x_2 * (G x (x_1 + 1) x_2 - X x x_1 x_2) ^ 2 + ∑ x_1 ∈ range (nz t), ∑ x_2 ∈ range (nx t), cz t x_1 x_2 * (G x x_1 x_2 - X x x_1 x_2) ^ 2
    --> ⊢ (long)
    linarith
  have b := av_le At (fun x _ => b x) fp (by unfold S2 qc; /-> ⊢ Continuous fun x => ∑ j ∈ range (nz t), ∑ i ∈ range (nx t), ((dg t j i + ↑1 * an t j i) * (fun j i => X x j i - av At fun x => X x j i) j i ^ 2 + l1 t j i * ((fun j i => X x j i - av At fun x => X x j i) j i - (fun j i => X x j i - av At fun x => X x j i) j (i + 1)) ^ 2 + l2 t j i * ((fun j i => X x j i - av At fun x => X x j i) j i - (fun j i => X x j i - av At fun x => X x j i) (j + 1) i) ^ 2) -/ fun_prop)
  --> b : (av At fun x => 0) ≤ av At fun x => S2 t (qc 1 t fun j i => X x j i - av At fun x => X x j i)
  have c := av_le At (fun x _ => c x) (by unfold S2 qc; fun_prop) (by unfold S2 fc; /-> ⊢ Continuous fun x => ∑ j ∈ range (nz t), ∑ i ∈ range (nx t), (dg t j i * X x j i ^ 2 + (cp t j i * (F x j (i + 1) - X x j i) ^ 2 + cm t j i * (F x j i - X x j i) ^ 2) + (cz t j i * (G x (j + 1) i - X x j i) ^ 2 + cz t j i * (G x j i - X x j i) ^ 2)) -/ fun_prop)
  --> c : (av At fun x => S2 t (qc 0 t (X x))) ≤ av At fun x => S2 t (fc t (X x) (F x) (G x))
  rw [av_c, S2_av _ _ _ (fun j i => by unfold qc; fun_prop)] at b
  --> b : 0 ≤ S2 t fun j i => av At fun x => qc 1 t (fun j i => X x j i - av At fun x => X x j i) j i
  rw [S2_av _ _ _ (fun j i => by unfold qc; fun_prop), S2_av _ _ _ (fun j i => by unfold fc; fun_prop)] at c
  --> c : (S2 t fun j i => av At fun x => qc 0 t (X x) j i) ≤ S2 t fun j i => av At fun x => fc t (X x) (F x) (G x) j i
  have e := S2_le (t := t) (f := fun j i => qc 0 t (fun j i => av At (X · j i)) j i + av At (fun x => qc 1 t (fun j i => X x j i-av At (X · j i)) j i) + av At fun x => fc t (X x) (F x) (G x) j i) (g := fun j i => av At (fun x => qc 0 t (X x) j i) + av At fun x => fc t (X x) (F x) (G x) j i+an t j i*Y x j i^2) fun j hj i hi => by
    --> j : ℕ;  hj : j < nz t;  i : ℕ;  hi : i < nx t
    --> ⊢ ((qc 0 t (fun j i => av At fun x => X x j i) j i + av At fun x => qc 1 t (fun j i => X x j i - av At fun x => X x j i) j i) + av At fun x => fc t (X x) (F x) (G x) j i) ≤ (av At fun x => qc 0 t (X x) j i) + …
    have w := mul_le_mul_of_nonneg_left (wirt _ _ (d j i) (cY j i) (per j i)) (p j hj i hi).2.2
    --> w : (an t j i * av At fun x => (X x j i - av At fun x => X x j i) ^ 2) ≤ an t j i * av At fun x => Y x j i ^ 2
    rw [av_add At (f := fun x => fc t (X x) (F x) (G x) j i) (by unfold fc; fun_prop) fp]
    --> ⊢ … ≤ (av At fun x => qc 0 t (X x) j i) + ((av At fun x => fc t (X x) (F x) (G x) j i) + av At fun x => an t j i * Y x j i ^ 2)
    simp only [qc, fun x j i => sub_sub_sub_comm (X x j i) (av At (X · j i))]
    avs
    rw [av_var At (cX j i)] at w ⊢
    --> w : an t j i * (((av At fun x => X x j i ^ 2) - (2 * av At fun x => X x j i) * av At fun x => X x j i) + (av At fun x => X x j i) ^ 2) ≤ …
    --> ⊢ (long)
    rw [av_var At (f := fun x => X x j i-X x j (i+1)) fp, av_var At (f := fun x => X x j i-X x (j+1) i) fp]
    avs
    push_cast; linarith only [w]
  --> e : (S2 t fun j i => (qc 0 t (fun j i => av At fun x => X x j i) j i + av At fun x => qc 1 t (fun j i => X x j i - av At fun x => X x j i) j i) + av At fun x => fc t (X x) (F x) (G x) j i) ≤ S2 t fun j i => (av At fun x => qc 0 t (X x) j i) + av At fun x => fc t (X x) (F x) (G x) j i + an t j i * Y x j i ^ 2
  simp only [S2, Finset.sum_add_distrib] at a b c e ⊢
  --> a : 0 ≤ ∑ j ∈ range (nz t), ∑ i ∈ range (nx t), qc 0 t (fun j i => av At fun x => X x j i) j i + ∑ x ∈ range (rk t), (∑ x_1 ∈ range (nz t), ∑ x_2 ∈ range (nx t), kk t x x_1 x_2 * av At fun x => X x x_1 x_2) ^ 2
  --> b : 0 ≤ ∑ x ∈ range (nz t), ∑ x_1 ∈ range (nx t), av At fun x_2 => qc 1 t (fun j i => X x_2 j i - av At fun x => X x j i) x x_1
  --> c : (∑ x ∈ range (nz t), ∑ x_1 ∈ range (nx t), av At fun x_2 => qc 0 t (X x_2) x x_1) ≤ ∑ x ∈ range (nz t), ∑ x_1 ∈ range (nx t), av At fun x_2 => fc t (X x_2) (F x_2) (G x_2) x x_1
  --> ⊢ 0 ≤ (∑ x ∈ range (nz t), ∑ x_1 ∈ range (nx t), av At fun x_2 => fc t (X x_2) (F x_2) (G x_2) x x_1 + an t x x_1 * Y x_2 x x_1 ^ 2) + ∑ x ∈ range (rk t), (∑ x_1 ∈ range (nz t), ∑ x_2 ∈ range (nx t), kk t x x_1 x_2 * av At fun x => X x x_1 x_2) ^ 2
  linarith
def sm (t r : ℝ) := ss t (max 0.00002 r)
lemma ss_anti {t r s : ℝ} (h : 0 < t) (p : 0 < r) (l : r ≤ s) : ss t s ≤ ss t r := by
  have := p.trans_le l
  --> this : 0 < s
  unfold ss; /-> ⊢ max 0 (1 - s * t) ^ 3 * (1 / s + t / 3) ≤ max 0 (1 - r * t) ^ 3 * (1 / r + t / 3) -/ gcongr
lemma sm_le {t r s : ℝ} (h : 0 < t) (l : r ≤ max 0.00002 s) : sm t s ≤ sm t r := ss_anti h (by positivity) (max_le (le_max_left ..) l)
lemma sm_nn {t : ℝ} (h : 0 < t) (r) : 0 ≤ sm t r := by unfold sm ss; /-> ⊢ 0 ≤ max 0 (1 - max 2e-5 r * t) ^ 3 * (1 / max 2e-5 r + t / 3) -/ positivity
lemma sm_0 {t r s : ℝ} (h : 0 < t) (k : 1 ≤ r*t) (l : r ≤ s) : sm t s = 0 := by
  rw [sm, ss, max_eq_left (a := (0:ℝ)) (by nlinarith [le_max_right 0.00002 s])]; /-> ⊢ 0 ^ 3 * (1 / max 2e-5 s + t / 3) = 0 -/ simp
@[fun_prop] lemma sm_c (t) : Continuous (sm t) := by unfold sm ss; /-> ⊢ Continuous fun r => max 0 (1 - max 2e-5 r * t) ^ 3 * (1 / max 2e-5 r + t / 3) -/ fun_prop (disch := intros; /-> ⊢ max 2e-5 x✝ ≠ 0 -/ positivity)
lemma pc_eq (r) : pc r = ∑ j ∈ range 5, sm (tt (j+1)) r := rfl
@[fun_prop] lemma pc_c : Continuous pc := by rw [funext pc_eq]; /-> ⊢ Continuous fun x => ∑ j ∈ range 5, sm (tt (j + 1)) x -/ fun_prop
lemma ss_f {r : ℝ} (h : 0 < r) (j) : ss (tt j) r = (act r j : ℝ)*(1/r-8/3*tt j+2*r*tt j^2-r^3*tt j^4/3) := by
  unfold ss act; split_ifs with l
  --> l : r * tt j < 1  ⊢ max 0 (1 - r * tt j) ^ 3 * (1 / r + tt j / 3) = ↑1 * …
  · rw [max_eq_right (by linarith)]; push_cast; field_simp; /-> ⊢ (1 - r * tt j) ^ 3 * (3 + r * tt j) = 3 - r * tt j * 8 + r ^ 2 * tt j ^ 2 * 3 * 2 - r ^ 4 * tt j ^ 4 -/ ring
  --> l : ¬r * tt j < 1  ⊢ max 0 (1 - r * tt j) ^ 3 * (1 / r + tt j / 3) = ↑0 * …
  · rw [max_eq_left (by linarith)]; /-> ⊢ 0 ^ 3 * (1 / r + tt j / 3) = ↑0 * (1 / r - 8 / 3 * tt j + 2 * r * tt j ^ 2 - r ^ 3 * tt j ^ 4 / 3) -/ simp
lemma phf_eq (r : ℝ) : phf (max 0.00002 r) = phi (max 0.00002 r) := by
  have h : 0 < max 0.00002 r := by positivity
  generalize max 0.00002 r = s at *
  --> s : ℝ;  h : 0 < s  ⊢ phf s = phi s
  simp [phf, phg, CF, phi, ss_f h, Finset.sum_range_succ]; ring
lemma VV_eq (t r s w) : VV t r s w = zA t*(pc r+pc (max (rB t) (5.594-s)))+zW t*sm (tt 0) w-cc t := by rw [VV, phf_eq, phf_eq]; /-> ⊢ ↑(zA t) * (phi (max 2e-5 r) + phi (max 2e-5 (max (rB t) (5.594 - s)))) + ↑(zW t) * ss (tt 0) (max 2e-5 w) - cc t = … -/ rfl
lemma t0 (F : Facts) : 0 < tt 0 := (F.1 0 (by simp)).1
lemma pc_le (F : Facts) {r s : ℝ} (l : r ≤ max 0.00002 s) : pc s ≤ pc r := sle fun j hj => sm_le (F.1 (j+1) (by omega)).1 l
lemma pc_an (F : Facts) {r s : ℝ} (l : r ≤ s) : pc s ≤ pc r := pc_le F (le_max_of_le_right l)
lemma pc_nn (F : Facts) (r) : 0 ≤ pc r := by rw [pc_eq]; /-> ⊢ 0 ≤ ∑ j ∈ range 5, sm (tt (j + 1)) r -/ exact Finset.sum_nonneg fun j hj => sm_nn (F.1 (j+1) (by simp at hj; omega)).1 r
def Vt (t : ℕ) (R : ℝ) (x : Space) := VV t ‖x‖ ‖x‖ ‖x-R • ee 2‖
@[fun_prop] lemma Vt_c (t R) : Continuous (Vt t R) := by unfold Vt; simp only [VV_eq]; /-> ⊢ Continuous fun x => ↑(zA t) * (pc ‖x‖ + pc (max (rB t) (5.594 - ‖x‖))) + ↑(zW t) * sm (tt 0) ‖x - R • ee 2‖ - cc t -/ fun_prop
@[fun_prop] lemma cy_c {X} [TopologicalSpace X] {f g h : X → ℝ} (_ : Continuous f) (_ : Continuous g) (_ : Continuous h) : Continuous fun x => cy (f x) (g x) (h x) := by unfold cy; /-> ⊢ Continuous fun x => g x • (cos (f x) • ee 0 + sin (f x) • ee 1) + h x • ee 2 -/ fun_prop
lemma dl_le {a l u r z : ℝ} (_ : 0 ≤ a) (_ : a ≤ r) (_ : l ≤ z) (_ : z ≤ u) : dl a l u ≤ max 0.00002 √(r^2+z^2) := by
  simp only [dl]; rw [Monotone.map_max fun _ _ => sqrt_le_sqrt, ← sq, ← sq, ← sq_abs z]
  --> ⊢ max √1e-10 √(a ^ 2 + max 0 (max l (-u)) ^ 2) ≤ max 2e-5 √(r ^ 2 + |z| ^ 2)
  apply max_le_max
  --> ⊢ √1e-10 ≤ 2e-5
  · rw [sqrt_le_iff]; /-> ⊢ 0 ≤ 2e-5 ∧ 1e-10 ≤ 2e-5 ^ 2 -/ norm_num
  --> ⊢ √(a ^ 2 + max 0 (max l (-u)) ^ 2) ≤ √(r ^ 2 + |z| ^ 2)
  · have : max 0 (max l (-u)) ≤ |z| := by grind
    gcongr
lemma le_du {a l u r z : ℝ} (_ : 0 ≤ r) (_ : r ≤ a) (_ : l ≤ z) (_ : z ≤ u) : √(r^2+z^2) ≤ du a l u := by
  simp only [du]; rw [← sq, ← sq, ← sq_abs z]
  --> ⊢ √(r ^ 2 + |z| ^ 2) ≤ √(a ^ 2 + max (-l) u ^ 2)
  have : |z| ≤ max (-l) u := by grind
  gcongr
def ZZ (t : ℕ) (e : ℝ) (j : ℕ) := zz t j+al t j*e
def er (t : ℝ) : Space := cos t • ee 0+sin t • ee 1
def et (t : ℝ) : Space := (-sin t) • ee 0+cos t • ee 1
@[fun_prop] lemma er_c : Continuous er := by unfold er; fun_prop
@[fun_prop] lemma et_c : Continuous et := by unfold et; fun_prop
def AR (t i : ℕ) := if h : xx t i < xx t (i+1) ∧ 0 ≤ xx t i then Ar _ _ h else At
def AZ (t e j) := if h : ZZ t e j < ZZ t e (j+1) then Az _ _ h else At
def msk (t j i : ℕ) : ℝ := if KK t j i = 0 then 0 else 1
def CL (t e j i) := Cl (xx t i) (xx t (i+1)) (ZZ t e j) (ZZ t e (j+1))
def II (t e j i) := (CL t e j i).indicator fun _ => (1:ℝ)
def St (t : ℕ) (R : ℝ) : Set Space := Metric.ball 0 (rA t) ∪ Metric.ball (R • ee 2) (rW t)
lemma St_m (t R) : MeasurableSet (St t R) := measurableSet_ball.union measurableSet_ball
lemma II_mul (t e j i x) (f : Space → ℝ) : II t e j i x*f x = (CL t e j i).indicator f x := by
  by_cases h : x ∈ CL t e j i <;> simp [II,h]
section
variable (F : Facts) {t : ℕ} (ht : t < sz 0) {e : ℝ} (e0 : 0 ≤ e) (e1 : e ≤ de t)
include F ht e0 e1
lemma zf {j} (hj : j < nz t) : 0 < lo t j ∧ lo t j ≤ ZZ t e (j+1)-ZZ t e j ∧ ZZ t e (j+1)-ZZ t e j ≤ hi t j ∧ 0 ≤ al t j*e ∧ al t j*e ≤ al t (j+1)*e ∧ al t (j+1)*e ≤ e ∧ al t (j+1)*e ≤ al t (j+1)*de t ∧ (1-al t j)*e ≤ (1-al t j)*de t := by
  obtain ⟨-,-,-,-,-,-,a,b⟩ := F.2.2.1 t ht
  --> a : ∀ j < nz t, 0 < lo t j ∧ al t j ≤ al t (j + 1);  b : ∀ j < nz t + 1, 0 ≤ al t j ∧ al t j ≤ 1
  obtain ⟨_,_⟩ := a j hj
  --> left✝ : 0 < lo t j;  right✝ : al t j ≤ al t (j + 1)
  obtain ⟨_,_⟩ := b j (by omega)
  --> left✝ : 0 ≤ al t j;  right✝ : al t j ≤ 1
  obtain ⟨_,_⟩ := b (j+1) (by omega)
  --> left✝ : 0 ≤ al t (j + 1);  right✝ : al t (j + 1) ≤ 1
  refine ⟨‹_›,?_,?_,?_,?_,?_,?_,?_⟩ <;> (try simp only [hi,lo,ZZ]) <;> nlinarith
lemma zlt {j} (hj : j < nz t) : ZZ t e j < ZZ t e (j+1) := by have := zf F ht e0 e1 hj; /-> this : 0 < lo t j ∧ lo t j ≤ ZZ t e (j + 1) - ZZ t e j ∧ ZZ t e (j + 1) - ZZ t e j ≤ hi t j ∧ 0 ≤ al t j * e ∧ al t j * e ≤ al t (j + 1) * e ∧ al t (j + 1) * e ≤ e ∧ al t (j + 1) * e ≤ al t (j + 1) * de t ∧ (1 - al t j) * e ≤ (1 - al t j) * de t -/ linarith
lemma vb_le {j} (hj : j < nz t) {a b l u : ℝ} (x : Space) (a0 : 0 ≤ a) (p : a ≤ rh x) (q : rh x ≤ b) (_ : l+al t j*e ≤ x 2) (_ : x 2 ≤ u+al t (j+1)*e) : Vt t (R0 t+e) x ≤ vb t j a b l u := by
  have := zf F ht e0 e1 hj
  --> this : 0 < lo t j ∧ lo t j ≤ ZZ t e (j + 1) - ZZ t e j ∧ ZZ t e (j + 1) - ZZ t e j ≤ hi t j ∧ 0 ≤ al t j * e ∧ al t j * e ≤ al t (j + 1) * e ∧ al t (j + 1) * e ≤ e ∧ al t (j + 1) * e ≤ al t (j + 1) * de t ∧ (1 - al t j) * e ≤ (1 - al t j) * de t
  simp only [Vt, vb, VV_eq]; rw [nrz, nrz0]
  --> ⊢ ↑(zA t) * (pc √(rh x ^ 2 + x.ofLp 2 ^ 2) + pc (max (rB t) (5.594 - √(rh x ^ 2 + x.ofLp 2 ^ 2)))) + ↑(zW t) * sm (tt 0) √(rh x ^ 2 + (x.ofLp 2 - (R0 t + e)) ^ 2) - cc t ≤ ↑(zA t) * (pc (dl a l (u + al t (j + 1) * de t)) + pc (max (rB t) (5.594 - du b l (u + al t (j + 1) * de t)))) + ↑(zW t) * sm (tt 0) (dl a (l - R0 t - (1 - al t j) * de t) (u - R0 t)) - cc t
  gcongr _*(?_+?_)+_*?_-_
  --> ⊢ pc √(rh x ^ 2 + x.ofLp 2 ^ 2) ≤ pc (dl a l (u + al t (j + 1) * de t))
  · exact pc_le F (dl_le a0 p (by linarith) (by linarith))
  --> ⊢ pc (max (rB t) (5.594 - √(rh x ^ 2 + x.ofLp 2 ^ 2))) ≤ pc (max (rB t) (5.594 - du b l (u + al t (j + 1) * de t)))
  · exact pc_an F (max_le_max le_rfl (sub_le_sub_left (le_du (a0.trans p) q (by linarith) (by linarith)) _))
  --> ⊢ sm (tt 0) √(rh x ^ 2 + (x.ofLp 2 - (R0 t + e)) ^ 2) ≤ sm (tt 0) (dl a (l - R0 t - (1 - al t j) * de t) (u - R0 t))
  · exact sm_le (t0 F) (dl_le a0 p (by linarith) (by linarith))
lemma cel {j i} (hj : j < nz t) (hx : i < nx t) (K : KK t j i ≠ 0) (u : Space → ℝ) (hu : ContDiff ℝ 1 u) (θ : ℝ) :
    fc t (fun j i => msk t j i*aa (AR t i) (AZ t e j) fun r z => u (cy θ r z)) (fun j i => av (AZ t e j) fun z => u (cy θ (xx t i) z)) (fun j i => av (AR t i) fun r => u (cy θ r (ZZ t e j))) j i + an t j i*(msk t j i*aa (AR t i) (AZ t e j) fun r z => r*fderiv ℝ u (cy θ r z) (et θ))^2 ≤ ar t i*(ZZ t e (j+1)-ZZ t e j)*aa (AR t i) (AZ t e j) fun r z => den (Vt t (R0 t+e)) u (cy θ r z) := by
  have h := (F.2.2.1 t ht).2.2.2.2.2.1 i hx
  --> h : xx t i < xx t (i + 1) ∧ 0 ≤ xx t i
  have k := zlt F ht e0 e1 hj
  --> k : ZZ t e j < ZZ t e (j + 1)
  obtain ⟨z0,z1,z2,-,z3,-⟩ := zf F ht e0 e1 hj
  --> z0 : 0 < lo t j;  z1 : lo t j ≤ ZZ t e (j + 1) - ZZ t e j;  z2 : ZZ t e (j + 1) - ZZ t e j ≤ hi t j
  --> z3 : al t j * e ≤ al t (j + 1) * e
  obtain ⟨q1,q2,-,-,-,an0,L0,L1,-⟩ := F.2.2.2.1 t ht j hj i hx
  --> q1 : 0 ≤ qr t j i;  q2 : 0 ≤ qz t j i;  an0 : 0 ≤ an t j i;  L0 : 0 ≤ La t j i
  --> L1 : vh t j i < La t j i
  have c1 := hu.continuous_fderiv one_ne_zero
  --> c1 : Continuous (fderiv ℝ u)
  have c0 := hu.continuous
  --> c0 : Continuous u
  have D (x) := (hu.differentiable one_ne_zero x).hasFDerivAt
  --> D : ∀ (x : Space), HasFDerivAt u (fderiv ℝ u x) x
  have cW : Continuous fun v => WW (La t j i) (vm t j i) (min (vh t j i) v) := by
    unfold WW; /-> ⊢ Continuous fun v => min (vh t j i) v + (min (vh t j i) v - vm t j i) ^ 2 / (La t j i - min (vh t j i) v) -/ exact Continuous.add fp (Continuous.div fp fp fun v => by linarith [min_le_left (vh t j i) v])
  have key (v f U : ℝ) (l : v < La t j i) : La t j i*f^2+2*(vm t j i-La t j i)*U*f+U^2*(WW (La t j i) (vm t j i) v+(La t j i-2*vm t j i)) = v*f^2+((La t j i-v)*f+(vm t j i-La t j i)*U)^2/(La t j i-v) := by
    have := sub_pos.2 l; unfold WW; field_simp; /-> this : 0 < La t j i - v  ⊢ f * (La t j i * f + 2 * (vm t j i - La t j i) * U) * (La t j i - v) + U ^ 2 * (v * (La t j i - v) + (v - vm t j i) ^ 2 + (La t j i - v) * (La t j i - 2 * vm t j i)) = f ^ 2 * v * (La t j i - v) + (f * (La t j i - v) + (vm t j i - La t j i) * U) ^ 2 -/ ring
  have mono (v w : ℝ) (l : v ≤ w) (m : w < La t j i) : WW (La t j i) (vm t j i) v ≤ WW (La t j i) (vm t j i) w := by
    have a := key v 0 1 (l.trans_lt m); have b := key w 0 1 m
    --> a : La t j i * 0 ^ 2 + 2 * (vm t j i - La t j i) * 1 * 0 + 1 ^ 2 * (WW (La t j i) (vm t j i) v + (La t j i - 2 * vm t j i)) = v * 0 ^ 2 + ((La t j i - v) * 0 + (vm t j i - La t j i) * 1) ^ 2 / (La t j i - v)
    --> b : La t j i * 0 ^ 2 + 2 * (vm t j i - La t j i) * 1 * 0 + 1 ^ 2 * (WW (La t j i) (vm t j i) w + (La t j i - 2 * vm t j i)) = w * 0 ^ 2 + ((La t j i - w) * 0 + (vm t j i - La t j i) * 1) ^ 2 / (La t j i - w)
    simp at a b
    --> a : WW (La t j i) (vm t j i) v + (La t j i - 2 * vm t j i) = (vm t j i - La t j i) ^ 2 / (La t j i - v)
    --> b : WW (La t j i) (vm t j i) w + (La t j i - 2 * vm t j i) = (vm t j i - La t j i) ^ 2 / (La t j i - w)
    linarith [div_le_div_of_nonneg_left (sq_nonneg (vm t j i-La t j i)) (sub_pos.2 m) (sub_le_sub_left l _)]
  have cV : Continuous fun p : ℝ × ℝ => Vt t (R0 t+e) (cy θ p.1 p.2) := fp
  have C := cell (Ar _ _ h) (Az _ _ k) (K := 0.49968) (H := HH t j i) (μ := vm t j i) (LkR _ _ h) (LkZ _ _ k) (PoR _ _ h) (PoZ _ _ k _ z2) (by have := h.2; have := h.2.trans_lt h.1; positivity) L0 (by rwa [qr, if_neg K] at q1) (by rwa [qz, if_neg K] at q2)
    (fun r z => u (cy θ r z)) (fun r z => fderiv ℝ u (cy θ r z) (er θ)) (fun r z => fderiv ℝ u (cy θ r z) (ee 2)) (fun r z => Vt t (R0 t+e) (cy θ r z)) (fun r z => WW (La t j i) (vm t j i) (min (vh t j i) (Vt t (R0 t+e) (cy θ r z)))) fp fp fp cV (cW.comp cV)
    (fun r z => (D _).comp_hasDerivAt (f := (cy θ · z)) r (by simpa only [one_smul, cy, er] using ((hasDerivAt_id' r).smul_const (er θ)).add_const (z • ee 2)))
    (fun r z => (D _).comp_hasDerivAt (f := (cy θ r ·)) z (by simpa only [one_smul, cy, er] using ((hasDerivAt_id' z).smul_const (ee 2)).const_add (r • er θ)))
    (fun r hr z hz f U => by
      --> r : ℝ;  hr : r ∈ Icc (Ar (xx t i) (xx t (i + 1)) h).a (Ar (xx t i) (xx t (i + 1)) h).b;  z : ℝ
      --> hz : z ∈ Icc (Az (ZZ t e j) (ZZ t e (j + 1)) k).a (Az (ZZ t e j) (ZZ t e (j + 1)) k).b;  f U : ℝ
      --> ⊢ Vt t (R0 t + e) (cy θ r z) * f ^ 2 ≤ La t j i * f ^ 2 + 2 * (vm t j i - La t j i) * U * f + U ^ 2 * (WW (La t j i) (vm t j i) (min (vh t j i) (Vt t (R0 t + e) (cy θ r z))) + (La t j i - 2 * vm t j i))
      have r0 := rh_cy θ r z (h.2.trans hr.1)
      --> r0 : rh (cy θ r z) = r
      have l : Vt t (R0 t+e) (cy θ r z) ≤ vh t j i := vb_le F ht e0 e1 hj _ h.2 (by rw [r0]; exact hr.1) (by rw [r0]; exact hr.2) (by rw [z_cy]; exact hz.1) (by rw [z_cy]; /-> ⊢ z ≤ zz t (j + 1) + al t (j + 1) * e -/ exact hz.2)
      rw [min_eq_right l, key _ _ _ (l.trans_lt L1)]
      --> ⊢ Vt t (R0 t + e) (cy θ r z) * f ^ 2 ≤ Vt t (R0 t + e) (cy θ r z) * f ^ 2 + ((La t j i - Vt t (R0 t + e) (cy θ r z)) * f + (vm t j i - La t j i) * U) ^ 2 / (La t j i - Vt t (R0 t + e) (cy θ r z))
      exact le_add_of_nonneg_right (div_nonneg (sq_nonneg _) (by linarith)))
    (by
      --> ⊢ (aa (Ar (xx t i) (xx t (i + 1)) h) (Az (ZZ t e j) (ZZ t e (j + 1)) k) fun r z => WW (La t j i) (vm t j i) (min (vh t j i) (Vt t (R0 t + e) (cy θ r z)))) ≤ HH t j i
      have K0 := Nat.pos_of_ne_zero K
      --> K0 : 0 < KK t j i
      refine (av_subd (Ar _ _ h) _ K0 (fun v => ∑ w ∈ range (KK t j i), 1/(KK t j i:ℝ)*WW (La t j i) (vm t j i) (min (vh t j i) (vb t j (lerp (xx t i) (xx t (i+1)) (KK t j i) v) (lerp (xx t i) (xx t (i+1)) (KK t j i) (v+1)) (lerp (zz t j) (zz t (j+1)) (KK t j i) w) (lerp (zz t j) (zz t (j+1)) (KK t j i) (w+1))))) (av_cont _ (by exact cW.comp cV)) fun v hv r hr => ?_).trans (le_of_eq (seq' fun v _ => by congr 1; simp only [Ar]; /-> v : ℕ;  x✝ : v < KK t j i  ⊢ (lerp (xx t i) (xx t (i + 1)) (KK t j i) (v + 1) ^ 2 - xx t i ^ 2) / (xx t (i + 1) ^ 2 - xx t i ^ 2) - (lerp (xx t i) (xx t (i + 1)) (KK t j i) v ^ 2 - xx t i ^ 2) / (xx t (i + 1) ^ 2 - xx t i ^ 2) = (lerp (xx t i) (xx t (i + 1)) (KK t j i) (v + 1) ^ 2 - lerp (xx t i) (xx t (i + 1)) (KK t j i) v ^ 2) / (xx t (i + 1) ^ 2 - xx t i ^ 2) -/ ring))
      --> v : ℕ;  hv : v < KK t j i;  r : ℝ
      --> hr : r ∈ Icc (lerp (Ar (xx t i) (xx t (i + 1)) h).a (Ar (xx t i) (xx t (i + 1)) h).b (KK t j i) v) (lerp (Ar (xx t i) (xx t (i + 1)) h).a (Ar (xx t i) (xx t (i + 1)) h).b (KK t j i) (v + 1))
      --> ⊢ (av (Az (ZZ t e j) (ZZ t e (j + 1)) k) fun y => (fun r z => …) r y) ≤ ∑ w ∈ range (KK t j i), 1 / ↑(KK t j i) * WW (La t j i) (vm t j i) (min (vh t j i) (vb t j (lerp (xx t i) (xx t (i + 1)) (KK t j i) v) (lerp (xx t i) (xx t (i + 1)) (KK t j i) (v + 1)) (lerp (zz t j) (zz t (j + 1)) (KK t j i) w) (lerp (zz t j) (zz t (j + 1)) (KK t j i) (w + 1))))
      refine (av_subd (Az _ _ k) _ K0 _ (by exact cW.comp (f := fun z => Vt t (R0 t+e) (cy θ r z)) fp) fun w hw z hz => ?_).trans (le_of_eq (seq' fun v _ => congrArg (· * _) (by have := sub_pos.2 k; simp only [Az, lerp]; push_cast; field_simp; ring)))
      --> w : ℕ;  hw : w < KK t j i;  z : ℝ
      --> hz : z ∈ Icc (lerp (Az (ZZ t e j) (ZZ t e (j + 1)) k).a (Az (ZZ t e j) (ZZ t e (j + 1)) k).b (KK t j i) w) (lerp (Az (ZZ t e j) (ZZ t e (j + 1)) k).a (Az (ZZ t e j) (ZZ t e (j + 1)) k).b (KK t j i) (w + 1))
      --> ⊢ (fun r z => WW (La t j i) (vm t j i) (min (vh t j i) (Vt t (R0 t + e) (cy θ r z)))) r z ≤ WW (La t j i) (vm t j i) (min (vh t j i) (vb t j (lerp (xx t i) (xx t (i + 1)) (KK t j i) v) (lerp (xx t i) (xx t (i + 1)) (KK t j i) (v + 1)) (lerp (zz t j) (zz t (j + 1)) (KK t j i) w) (lerp (zz t j) (zz t (j + 1)) (KK t j i) (w + 1))))
      have a0 := h.2.trans (lerp_mem h.1.le hv).1
      --> a0 : 0 ≤ lerp (xx t i) (xx t (i + 1)) (KK t j i) v
      have r0 := rh_cy θ r z (a0.trans hr.1)
      --> r0 : rh (cy θ r z) = r
      have w0 : 0 ≤ (w:ℝ)/KK t j i := by positivity
      have w1 : ((w+1:ℕ):ℝ)/KK t j i ≤ 1 := div_le_one_of_le₀ (by exact_mod_cast hw) (by positivity)
      simp only [Az, lerp, ZZ, Set.mem_Icc] at hz
      --> hz : zz t j + al t j * e + (zz t (j + 1) + al t (j + 1) * e - (zz t j + al t j * e)) * (↑w / ↑(KK t j i)) ≤ z ∧ z ≤ zz t j + al t j * e + (zz t (j + 1) + al t (j + 1) * e - (zz t j + al t j * e)) * (↑(w + 1) / ↑(KK t j i))
      exact mono _ _ (min_le_min le_rfl (vb_le F ht e0 e1 hj _ a0 (by rw [r0]; exact hr.1) (by rw [r0]; exact hr.2) (by rw [z_cy, lerp]; nlinarith only [hz.1,w0,z3]) (by rw [z_cy, lerp]; nlinarith only [hz.2,w1,z3]))) ((min_le_left ..).trans_lt L1))
  have Q1 : qr t j i = _ := if_neg K
  --> Q1 : qr t j i = 0.49968 - La t j i * ((xx t (i + 1) - xx t i) ^ 2 / 8 * (2 * xx t (i + 1) / (xx t i + xx t (i + 1))))
  have Q2 : qz t j i = _ := if_neg K
  --> Q2 : qz t j i = 0.49968 - La t j i * (hi t j ^ 2 / 8)
  rw [← Q1, ← Q2] at C
  simp only [Ar_a,Ar_b,Az_a,Az_b] at C
  simp only [fc, msk, dg, if_neg K, one_mul, AR, AZ, dif_pos h, dif_pos k]
  have b0 := h.2.trans_lt h.1
  --> b0 : 0 < xx t (i + 1)  ⊢ (long)
  have ar0 : 0 < ar t i := mul_pos pi_pos (by nlinarith only [h.1,h.2])
  have Y : (aa (Ar _ _ h) (Az _ _ k) fun r z => r*fderiv ℝ u (cy θ r z) (et θ))^2 ≤ xx t (i+1)^2*aa (Ar _ _ h) (Az _ _ k) fun r z => fderiv ℝ u (cy θ r z) (et θ)^2 := by
    unfold aa; rw [← av_mul]
    --> ⊢ (av (Ar (xx t i) (xx t (i + 1)) h) fun x => av (Az (ZZ t e j) (ZZ t e (j + 1)) k) fun y => (fun r z => r * (fderiv ℝ u (cy θ r z)) (et θ)) x y) ^ 2 ≤ av (Ar (xx t i) (xx t (i + 1)) h) fun x => xx t (i + 1) ^ 2 * av (Az (ZZ t e j) (ZZ t e (j + 1)) k) fun y => (fun r z => (fderiv ℝ u (cy θ r z)) (et θ) ^ 2) x y
    refine (av_sq _ fp).trans (av_le _ fun r hr => ?_)
    --> r : ℝ;  hr : r ∈ Icc (Ar (xx t i) (xx t (i + 1)) h).a (Ar (xx t i) (xx t (i + 1)) h).b
    --> ⊢ (av (Az (ZZ t e j) (ZZ t e (j + 1)) k) fun y => … r y) ^ 2 ≤ xx t (i + 1) ^ 2 * av (Az (ZZ t e j) (ZZ t e (j + 1)) k) fun y => … r y
    rw [av_mul, mul_pow]
    --> ⊢ r ^ 2 * (av (Az (ZZ t e j) (ZZ t e (j + 1)) k) fun y => (fderiv ℝ u (cy θ r y)) (et θ)) ^ 2 ≤ …
    exact mul_le_mul (pow_le_pow_left₀ (h.2.trans hr.1) hr.2 2) (av_sq _ fp) (sq_nonneg _) (sq_nonneg _)
  --> Y : (aa (Ar (xx t i) (xx t (i + 1)) h) (Az (ZZ t e j) (ZZ t e (j + 1)) k) fun r z => r * (fderiv ℝ u (cy θ r z)) (et θ)) ^ 2 ≤ xx t (i + 1) ^ 2 * aa (Ar (xx t i) (xx t (i + 1)) h) (Az (ZZ t e j) (ZZ t e (j + 1)) k) fun r z => (fderiv ℝ u (cy θ r z)) (et θ) ^ 2
  --> ⊢ (long)
  have E (x) : den (Vt t (R0 t+e)) u x = (0.49968*(fderiv ℝ u x (er θ)^2+fderiv ℝ u x (ee 2)^2)-Vt t (R0 t+e) x*u x^2)+0.49968*fderiv ℝ u x (et θ)^2 := by
    simp only [den, dsq, Fin.sum_univ_three, er, et, map_add, map_smul, smul_eq_mul]
    --> ⊢ 0.49968 * ((fderiv ℝ u x) (ee 0) ^ 2 + (fderiv ℝ u x) (ee 1) ^ 2 + (fderiv ℝ u x) (ee 2) ^ 2) - Vt t (R0 t + e) x * u x ^ 2 = 0.49968 * ((cos θ * (fderiv ℝ u x) (ee 0) + sin θ * (fderiv ℝ u x) (ee 1)) ^ 2 + (fderiv ℝ u x) (ee 2) ^ 2) - Vt t (R0 t + e) x * u x ^ 2 + 0.49968 * (-sin θ * (fderiv ℝ u x) (ee 0) + cos θ * (fderiv ℝ u x) (ee 1)) ^ 2
    linear_combination (-0.49968*(fderiv ℝ u x (ee 0)^2+fderiv ℝ u x (ee 1)^2))*sin_sq_add_cos_sq θ
  generalize Ar _ _ h = A at *
  --> A : Av
  --> Y : (aa A (Az (ZZ t e j) (ZZ t e (j + 1)) k) …) ^ 2 ≤ xx t (i + 1) ^ 2 * aa A (Az (ZZ t e j) (ZZ t e (j + 1)) k) …
  --> ⊢ (long)
  generalize Az _ _ k = B at *
  --> B : Av;  Y : (aa A B …) ^ 2 ≤ xx t (i + 1) ^ 2 * aa A B …  ⊢ (long)
  have E2 : (aa A B fun r z => den (Vt t (R0 t+e)) u (cy θ r z)) = (aa A B fun r z => 0.49968*(fderiv ℝ u (cy θ r z) (er θ)^2+fderiv ℝ u (cy θ r z) (ee 2)^2)-Vt t (R0 t+e) (cy θ r z)*u (cy θ r z)^2)+0.49968*aa A B fun r z => fderiv ℝ u (cy θ r z) (et θ)^2 := by
    simp only [E, aa]; avs
  rw [E2]; clear E E2 key mono Q1 Q2
  have Y0 := nonneg_of_mul_nonneg_right ((sq_nonneg _).trans Y) (by positivity)
  --> Y0 : 0 ≤ aa A B fun r z => (fderiv ℝ u (cy θ r z)) (et θ) ^ 2  ⊢ (long)
  generalize ZZ t e (j+1)-ZZ t e j = l at *
  --> l : ℝ;  z1 : lo t j ≤ l;  z2 : l ≤ hi t j  ⊢ (long)
  have l0 := z0.trans_le z1
  --> l0 : 0 < l  ⊢ (long)
  obtain ⟨-,-,p0,m0,-⟩ := F.2.2.2.1 t ht j hj i hx
  --> p0 : 0 ≤ cp t j i;  m0 : 0 ≤ cm t j i  ⊢ (long)
  have s (g : ℝ) (h : 0 ≤ ar t i*lo t j*qr t j i*g) : ar t i*lo t j*qr t j i*g ≤ ar t i*l*qr t j i*g := by
    have : 0 ≤ ar t i*qr t j i*g := nonneg_of_mul_nonneg_right (by linarith only [h]) z0
    nlinarith only [this,z1]
  have s1 : cp t j i ≤ _ := s _ p0
  --> s1 : cp t j i ≤ ar t i * l * qr t j i * gp (xx t i) (xx t (i + 1))  ⊢ (long)
  have s2 : cm t j i ≤ _ := s _ m0
  --> s2 : cm t j i ≤ ar t i * l * qr t j i * gm (xx t i) (xx t (i + 1))  ⊢ (long)
  have s3 : cz t j i ≤ ar t i*qz t j i*(l*(2/l^2)) := by rw [cz, show l*(2/l^2) = 2/l by field_simp]; /-> ⊢ ar t i * qz t j i * (2 / hi t j) ≤ ar t i * qz t j i * (2 / l) -/ gcongr
  have s4 : -ar t i*max (HH t j i*lo t j) (HH t j i*hi t j) ≤ -ar t i*(HH t j i*l) := mul_le_mul_of_nonpos_left (by
    --> ⊢ HH t j i * l ≤ max (HH t j i * lo t j) (HH t j i * hi t j)
    rcases le_total 0 (HH t j i) with h|h
    --> h : 0 ≤ HH t j i
    exacts [le_max_of_le_right (by gcongr), le_max_of_le_left (mul_le_mul_of_nonpos_left z1 h)]) (by linarith only [ar0])
  have s5 : an t j i*xx t (i+1)^2 ≤ ar t i*l*0.49968 := by rw [an, div_mul_cancel₀ _ (by positivity)]; /-> ⊢ ar t i * lo t j * 0.49968 ≤ ar t i * l * 0.49968 -/ gcongr
  grw [s1,s2,s3,s4,Y]
  linarith only [mul_le_mul_of_nonneg_left C (mul_pos ar0 l0).le, mul_le_mul_of_nonneg_right s5 Y0]
lemma part (x : Space) : S2 t (II t e · · x) ≤ 1 ∧ (x ∈ St t (R0 t+e) → S2 t (II t e · · x) = 1) := by
  obtain ⟨-,x0,x1,z0,z1,h,-,a⟩ := F.2.2.1 t ht
  --> x0 : xx t 0 = 0;  x1 : max (rA t) (rW t) ≤ xx t (nx t)
  --> z0 : zz t 0 + al t 0 * de t ≤ min (-rA t) (R0 t - rW t)
  --> z1 : max (rA t) (R0 t + rW t + (1 - al t (nz t)) * de t) ≤ zz t (nz t)
  --> h : ∀ i < nx t, xx t i < xx t (i + 1) ∧ 0 ≤ xx t i;  a : ∀ j < nz t + 1, 0 ≤ al t j ∧ al t j ≤ 1
  let f (i) : ℝ := if xx t i ≤ rh x then 1 else 0
  let g (j) : ℝ := if ZZ t e j ≤ x 2 then 1 else 0
  have : S2 t (II t e · · x) = (g 0-g (nz t))*(f 0-f (nx t)) := by
    rw [← Finset.sum_range_sub', ← Finset.sum_range_sub', Finset.sum_mul_sum]
    --> ⊢ (S2 t fun x1 x2 => II t e x1 x2 x) = ∑ i ∈ range (nz t), ∑ j ∈ range (nx t), (g i - g (i + 1)) * (f j - f (j + 1))
    refine seq' fun j hj => seq' fun i hi => ?_
    --> j : ℕ;  hj : j < nz t;  i : ℕ;  hi : i < nx t
    --> ⊢ (fun x1 x2 => II t e x1 x2 x) j i = (g j - g (j + 1)) * (f i - f (i + 1))
    have := zlt F ht e0 e1 hj; have := (h i hi).1
    --> this✝ : ZZ t e j < ZZ t e (j + 1);  this : xx t i < xx t (i + 1)
    simp only [II, CL, Cl, Set.indicator, Set.mem_setOf_eq, Set.mem_Ico, f, g]; clear h a z0 z1 x1; /-> ⊢ (if (xx t i ≤ rh x ∧ rh x < xx t (i + 1)) ∧ ZZ t e j ≤ x.ofLp 2 ∧ x.ofLp 2 < ZZ t e (j + 1) then 1 else 0) = ((if ZZ t e j ≤ x.ofLp 2 then 1 else 0) - if ZZ t e (j + 1) ≤ x.ofLp 2 then 1 else 0) * ((if xx t i ≤ rh x then 1 else 0) - if xx t (i + 1) ≤ rh x then 1 else 0) -/ grind
  rw [this]; simp only [f,g]
  --> ⊢ ((if ZZ t e 0 ≤ x.ofLp 2 then 1 else 0) - if ZZ t e (nz t) ≤ x.ofLp 2 then 1 else 0) * ((if xx t 0 ≤ rh x then 1 else 0) - if xx t (nx t) ≤ rh x then 1 else 0) ≤ 1 ∧ (x ∈ St t (R0 t + e) → ((if ZZ t e 0 ≤ x.ofLp 2 then 1 else 0) - if ZZ t e (nz t) ≤ x.ofLp 2 then 1 else 0) * ((if xx t 0 ≤ rh x then 1 else 0) - if xx t (nx t) ≤ rh x then 1 else 0) = 1)
  refine ⟨by split_ifs <;> norm_num, fun hx => ?_⟩
  --> hx : x ∈ St t (R0 t + e)
  --> ⊢ ((if ZZ t e 0 ≤ x.ofLp 2 then 1 else 0) - if ZZ t e (nz t) ≤ x.ofLp 2 then 1 else 0) * ((if xx t 0 ≤ rh x then 1 else 0) - if xx t (nx t) ≤ rh x then 1 else 0) = 1
  have b (R : ℝ) : rh x ≤ ‖x-R • ee 2‖ ∧ |x 2-R| ≤ ‖x-R • ee 2‖ := by
    rw [nrz]; /-> ⊢ rh x ≤ √(rh x ^ 2 + (x.ofLp 2 - R) ^ 2) ∧ |x.ofLp 2 - R| ≤ √(rh x ^ 2 + (x.ofLp 2 - R) ^ 2) -/ exact ⟨le_sqrt_of_sq_le (by simp [sq_nonneg]), abs_le_sqrt (by simp [sq_nonneg])⟩
  have b0 := b 0; have b1 := b (R0 t+e)
  --> b0 : rh x ≤ ‖x - 0 • ee 2‖ ∧ |x.ofLp 2 - 0| ≤ ‖x - 0 • ee 2‖
  --> b1 : rh x ≤ ‖x - (R0 t + e) • ee 2‖ ∧ |x.ofLp 2 - (R0 t + e)| ≤ ‖x - (R0 t + e) • ee 2‖
  simp only [St, Set.mem_union, mem_ball_iff_norm, zero_smul, sub_zero, abs_le, max_le_iff, le_min_iff] at hx b0 b1 x1 z0 z1
  --> hx : ‖x‖ < rA t ∨ ‖x - (R0 t + e) • ee 2‖ < rW t;  b0 : rh x ≤ ‖x‖ ∧ -‖x‖ ≤ x.ofLp 2 ∧ x.ofLp 2 ≤ ‖x‖
  --> b1 : rh x ≤ ‖x - (R0 t + e) • ee 2‖ ∧ -‖x - (R0 t + e) • ee 2‖ ≤ x.ofLp 2 - (R0 t + e) ∧ x.ofLp 2 - (R0 t + e) ≤ ‖x - (R0 t + e) • ee 2‖
  --> x1 : rA t ≤ xx t (nx t) ∧ rW t ≤ xx t (nx t)
  --> z0 : zz t 0 + al t 0 * de t ≤ -rA t ∧ zz t 0 + al t 0 * de t ≤ R0 t - rW t
  --> z1 : rA t ≤ zz t (nz t) ∧ R0 t + rW t + (1 - al t (nz t)) * de t ≤ zz t (nz t)
  have a0 := mul_le_mul_of_nonneg_left e1 (a 0 (by omega)).1
  --> a0 : al t 0 * e ≤ al t 0 * de t
  have a1 := mul_nonneg e0 (a (nz t) (by omega)).1
  --> a1 : 0 ≤ e * al t (nz t)
  have a2 := mul_le_mul_of_nonneg_left e1 (sub_nonneg.2 (a (nz t) (by omega)).2)
  --> a2 : (1 - al t (nz t)) * e ≤ (1 - al t (nz t)) * de t
  unfold ZZ
  --> ⊢ ((if zz t 0 + al t 0 * e ≤ x.ofLp 2 then 1 else 0) - if zz t (nz t) + al t (nz t) * e ≤ x.ofLp 2 then 1 else 0) * … = 1
  rw [if_pos, if_neg, if_pos (x0.trans_le (sqrt_nonneg _) : _ ≤ rh x), if_neg]
  --> ⊢ (1 - 0) * (1 - 0) = 1
  · norm_num
  --> ⊢ ¬xx t (nx t) ≤ rh x
  all_goals rcases hx with hx|hx <;> linarith
lemma S2_int (c : ℕ → ℕ → ℝ) (f : Space → ℝ) (cf : Continuous f) : Integrable (fun x => S2 t fun j i => c j i*(II t e j i x*f x)) ∧ ∫ x, S2 t (fun j i => c j i*(II t e j i x*f x)) = S2 t fun j i => c j i*(ar t i*(ZZ t e (j+1)-ZZ t e j)*av At fun θ => aa (AR t i) (AZ t e j) fun r z => f (cy θ r z)) := by
  simp only [II_mul, S2]
  --> ⊢ Integrable (fun x => ∑ x_1 ∈ range (nz t), ∑ x_2 ∈ range (nx t), c x_1 x_2 * (CL t e x_1 x_2).indicator f x) volume ∧ ∫ (x : Space), ∑ x_1 ∈ range (nz t), ∑ x_2 ∈ range (nx t), c x_1 x_2 * (CL t e x_1 x_2).indicator f x = ∑ x ∈ range (nz t), ∑ x_1 ∈ range (nx t), c x x_1 * (ar t x_1 * (ZZ t e (x + 1) - ZZ t e x) * av At fun θ => aa (AR t x_1) (AZ t e x) fun r z => f (cy θ r z))
  have I (j i) : Integrable fun x => c j i*(CL t e j i).indicator f x := (Cl_i _ _ _ _ cf).const_mul _
  have J (j) := integrable_finset_sum (range (nx t)) fun i _ => I j i
  --> J : ∀ (j : ℕ), Integrable (fun a => ∑ i ∈ range (nx t), c j i * (CL t e j i).indicator f a) volume
  refine ⟨integrable_finset_sum _ fun j _ => J j, (integral_finset_sum _ fun j _ => J j).trans (seq' fun j hj => (integral_finset_sum _ fun i _ => I j i).trans (seq' fun i hi => ?_))⟩
  --> j : ℕ;  hj : j < nz t;  i : ℕ;  hi : i < nx t
  --> ⊢ ∫ (a : Space), c j i * (CL t e j i).indicator f a = c j i * (ar t i * (ZZ t e (j + 1) - ZZ t e j) * av At fun θ => aa (AR t i) (AZ t e j) fun r z => f (cy θ r z))
  have h := (F.2.2.1 t ht).2.2.2.2.2.1 i hi
  --> h : xx t i < xx t (i + 1) ∧ 0 ≤ xx t i
  have k := zlt F ht e0 e1 hj
  --> k : ZZ t e j < ZZ t e (j + 1)
  rw [integral_const_mul, CL, Cl_int _ _ _ _ h k _ cf, AR, AZ, dif_pos h, dif_pos k]; /-> ⊢ c j i * (π * (xx t (i + 1) ^ 2 - xx t i ^ 2) * (ZZ t e (j + 1) - ZZ t e j) * av At fun t_1 => aa (Ar (xx t i) (xx t (i + 1)) h) (Az (ZZ t e j) (ZZ t e (j + 1)) k) fun r z => f (cy t_1 r z)) = c j i * (… * av At fun θ => aa (Ar (xx t i) (xx t (i + 1)) h) (Az (ZZ t e j) (ZZ t e (j + 1)) k) fun r z => f (cy θ r z)) -/ rfl
lemma inst : Loc (St t (R0 t+e)) (Vt t (R0 t+e)) (BB t) := by
  have h := (F.2.2.1 t ht).2.2.2.2.2.1
  --> h : ∀ i < nx t, xx t i < xx t (i + 1) ∧ 0 ≤ xx t i
  have ar0 (i hi) : 0 < ar t i := mul_pos pi_pos (by nlinarith only [(h i hi).1,(h i hi).2])
  let c (a j i) := kk t a j i*msk t j i/(ar t i*(ZZ t e (j+1)-ZZ t e j))
  have SI := S2_int F ht e0 e1
  --> SI : ∀ (c : ℕ → ℕ → ℝ) (f : Space → ℝ), Continuous f → Integrable (fun x => S2 t fun j i => c j i * (II t e j i x * f x)) volume ∧ (∫ (x : Space), S2 t fun j i => c j i * (II t e j i x * f x)) = S2 t fun j i => c j i * (ar t i * (ZZ t e (j + 1) - ZZ t e j) * av At fun θ => aa (AR t i) (AZ t e j) fun r z => f (cy θ r z))
  refine ⟨Fin (rk t), inferInstance, fun a x => S2 t fun j i => c a j i*II t e j i x, fun a => BC.sum _ fun j => BC.sum _ fun i => (Cl_bc ..).cmul _, ?_, fun u hu cu => ?_⟩
  --> ⊢ ∑ a, ∫ (x : Space), (fun a x => S2 t fun j i => c (↑a) j i * II t e j i x) a x * (fun a x => S2 t fun j i => c (↑a) j i * II t e j i x) a x ≤ BB t
  · rw [BB, Finset.sum_range]
    --> ⊢ … ≤ ∑ i, ∑ j ∈ range (nz t), ∑ i_1 ∈ range (nx t), kk t (↑i) j i_1 ^ 2 / (ar t i_1 * lo t j)
    refine Finset.sum_le_sum fun a _ => ?_
    --> a : Fin (rk t);  x✝ : a ∈ Finset.univ
    --> ⊢ … ≤ ∑ j ∈ range (nz t), ∑ i ∈ range (nx t), kk t (↑a) j i ^ 2 / (ar t i * lo t j)
    obtain ⟨p,q⟩ := SI (c a · ·^2) (fun _ => 1) fp
    --> p : Integrable (fun x => S2 t fun j i => c (↑a) j i ^ 2 * (II t e j i x * 1)) volume
    --> q : (∫ (x : Space), S2 t fun j i => c (↑a) j i ^ 2 * (II t e j i x * 1)) = S2 t fun j i => c (↑a) j i ^ 2 * (ar t i * (ZZ t e (j + 1) - ZZ t e j) * av At fun θ => aa (AR t i) (AZ t e j) fun r z => 1)
    refine (integral_mono_of_nonneg (.of_forall fun x => mul_self_nonneg _) p (.of_forall fun x => ?_)).trans (q.trans_le (S2_le fun j hj i hi => ?_))
    --> x : Space  ⊢ … ≤ (fun x => S2 t fun j i => c (↑a) j i ^ 2 * (II t e j i x * 1)) x
    · have n (j i) : 0 ≤ II t e j i x := Set.indicator_nonneg (by simp) _
      have p := (part F ht e0 e1 x).1
      --> p : (S2 t fun x1 x2 => II t e x1 x2 x) ≤ 1
      simp only [S2, ← Finset.sum_product', mul_one, ← sq] at p ⊢
      --> p : ∑ x_1 ∈ range (nz t) ×ˢ range (nx t), II t e x_1.1 x_1.2 x ≤ 1
      --> ⊢ (∑ x_1 ∈ range (nz t) ×ˢ range (nx t), c (↑a) x_1.1 x_1.2 * II t e x_1.1 x_1.2 x) ^ 2 ≤ ∑ x_1 ∈ range (nz t) ×ˢ range (nx t), c (↑a) x_1.1 x_1.2 ^ 2 * II t e x_1.1 x_1.2 x
      exact (Finset.sum_sq_le_sum_mul_sum_of_sq_le_mul _ (f := fun p : ℕ × ℕ => II t e p.1 p.2 x) (g := fun p => c a p.1 p.2^2*II t e p.1 p.2 x) (fun _ _ => n ..) (fun _ _ => mul_nonneg (sq_nonneg _) (n ..)) (fun _ _ => le_of_eq (by ring))).trans (mul_le_of_le_one_left (Finset.sum_nonneg fun _ _ => mul_nonneg (sq_nonneg _) (n ..)) p)
    --> j : ℕ;  hj : j < nz t;  i : ℕ;  hi : i < nx t
    --> ⊢ c (↑a) j i ^ 2 * (ar t i * (ZZ t e (j + 1) - ZZ t e j) * av At fun θ => aa (AR t i) (AZ t e j) fun r z => 1) ≤ …
    · obtain ⟨z0,z1,-⟩ := zf F ht e0 e1 hj
      --> z0 : 0 < lo t j;  z1 : lo t j ≤ ZZ t e (j + 1) - ZZ t e j
      have := ar0 i hi; have := z0.trans_le z1
      --> this✝ : 0 < ar t i;  this : 0 < ZZ t e (j + 1) - ZZ t e j
      simp only [aa, av_c, c, msk]; split_ifs
      --> h✝ : KK t j i = 0  ⊢ (kk t (↑a) j i * 0 / (ar t i * (ZZ t e (j + 1) - ZZ t e j))) ^ 2 * (… * 1) ≤ …
      · simp; /-> ⊢ 0 ≤ kk t (↑a) j i ^ 2 / (ar t i * lo t j) -/ positivity
      --> h✝ : ¬KK t j i = 0  ⊢ (kk t (↑a) j i * 1 / (ar t i * (ZZ t e (j + 1) - ZZ t e j))) ^ 2 * (… * 1) ≤ …
      · trans kk t a j i^2/(ar t i*(ZZ t e (j+1)-ZZ t e j))
        --> ⊢ … ≤ kk t (↑a) j i ^ 2 / (ar t i * (ZZ t e (j + 1) - ZZ t e j))
        · apply le_of_eq; /-> ⊢ (kk t (↑a) j i * 1 / (ar t i * (ZZ t e (j + 1) - ZZ t e j))) ^ 2 * (ar t i * (ZZ t e (j + 1) - ZZ t e j) * 1) = kk t (↑a) j i ^ 2 / (ar t i * (ZZ t e (j + 1) - ZZ t e j)) -/ field_simp
        --> ⊢ kk t (↑a) j i ^ 2 / (ar t i * (ZZ t e (j + 1) - ZZ t e j)) ≤ kk t (↑a) j i ^ 2 / (ar t i * lo t j)
        · gcongr
  --> u : Space → ℝ;  hu : ContDiff ℝ 1 u;  cu : HasCompactSupport u
  --> ⊢ 0 ≤ (fun u => ∫ (x : Space), (St t (R0 t + e)).indicator (den (Vt t (R0 t + e)) u) x) u + ∑ a, (∫ (x : Space), (fun a x => S2 t fun j i => c (↑a) j i * II t e j i x) a x * u x) ^ 2
  have c1 := hu.continuous_fderiv one_ne_zero
  --> c1 : Continuous (fderiv ℝ u)
  have c0 := hu.continuous
  --> c0 : Continuous u
  have cd := den_c (Vt_c t (R0 t+e)) hu
  --> cd : Continuous (den (Vt t (R0 t + e)) u)
  let m (j i) := if j < nz t then msk t j i else 0
  have G := ang t (F.2.2.1 t ht).1 (F.2.2.2.2.1 t ht) (fun j hj i hi => by obtain ⟨-,-,a,b,c,d,-⟩ := F.2.2.2.1 t ht j hj i hi; /-> j : ℕ;  hj : j < nz t;  i : ℕ;  hi : i < nx t;  a : 0 ≤ cp t j i;  b : 0 ≤ cm t j i;  c : 0 ≤ cz t j i;  d : 0 ≤ an t j i  ⊢ (0 ≤ cp t j i ∧ 0 ≤ cm t j i) ∧ 0 ≤ cz t j i ∧ 0 ≤ an t j i -/ exact ⟨⟨a,b⟩,c,d⟩)
    (fun θ j i => m j i*aa (AR t i) (AZ t e j) fun r z => u (cy θ r z)) (fun θ j i => m j i*aa (AR t i) (AZ t e j) fun r z => r*fderiv ℝ u (cy θ r z) (et θ)) (fun θ j i => av (AZ t e j) fun z => u (cy θ (xx t i) z)) (fun θ j i => av (AR t i) fun r => u (cy θ r (ZZ t e j))) (by simp [m])
    (fun j i θ => by
      --> j i : ℕ;  θ : ℝ
      --> ⊢ HasDerivAt (fun x => m j i * aa (AR t i) (AZ t e j) fun r z => u (cy x r z)) (m j i * aa (AR t i) (AZ t e j) fun r z => r * (fderiv ℝ u (cy θ r z)) (et θ)) θ
      refine (av_der _ (fun θ r => av (AZ t e j) fun z => u (cy θ r z)) (fun θ r => av (AZ t e j) fun z => r*fderiv ℝ u (cy θ r z) (et θ)) (fun θ r => av_der _ (fun θ z => u (cy θ r z)) (fun θ z => r*fderiv ℝ u (cy θ r z) (et θ)) (fun θ z => ?_) fp fp θ) fp fp θ).const_mul _
      --> r z : ℝ  ⊢ HasDerivAt (fun x => u (cy x r z)) (r * (fderiv ℝ u (cy θ r z)) (et θ)) θ
      rw [← smul_eq_mul, ← map_smul]
      --> ⊢ HasDerivAt (fun x => u (cy x r z)) ((fderiv ℝ u (cy θ r z)) (r • et θ)) θ
      exact (hu.differentiable one_ne_zero _).hasFDerivAt.comp_hasDerivAt (f := (cy · r z)) θ (((((hasDerivAt_cos θ).smul_const (ee 0)).add ((hasDerivAt_sin θ).smul_const (ee 1))).const_smul r).add_const _))
    (fun _ _ => by unfold aa; fun_prop) (fun _ _ => fp) (fun _ _ => fp) (by simp [cy])
  refine G.trans (add_le_add ?_ ?_) <;> clear G
  --> ⊢ (S2 t fun j i => av At fun x => fc t (fun j i => m j i * aa (AR t i) (AZ t e j) fun r z => u (cy x r z)) (fun j i => av (AZ t e j) fun z => u (cy x (xx t i) z)) (fun j i => av (AR t i) fun r => u (cy x r (ZZ t e j))) j i + an t j i * (m j i * aa (AR t i) (AZ t e j) fun r z => r * (fderiv ℝ u (cy x r z)) (et x)) ^ 2) ≤ …
  · obtain ⟨p,q⟩ := SI (msk t) _ cd
    --> p : Integrable (fun x => S2 t fun j i => msk t j i * (II t e j i x * den (Vt t (R0 t + e)) u x)) volume
    --> q : (∫ (x : Space), S2 t fun j i => msk t j i * (II t e j i x * den (Vt t (R0 t + e)) u x)) = S2 t fun j i => msk t j i * (ar t i * (ZZ t e (j + 1) - ZZ t e j) * av At fun θ => aa (AR t i) (AZ t e j) fun r z => den (Vt t (R0 t + e)) u (cy θ r z))
    refine le_trans (S2_le fun j hj i hi => ?_) (q.symm.trans_le (integral_mono p ((den_i (Vt_c ..) hu cu).indicator (St_m ..)) fun x => ?_))
    --> j : ℕ;  hj : j < nz t;  i : ℕ;  hi : i < nx t
    --> ⊢ (av At …) ≤ msk t j i * (ar t i * (ZZ t e (j + 1) - ZZ t e j) * av At fun θ => aa (AR t i) (AZ t e j) fun r z => den (Vt t (R0 t + e)) u (cy θ r z))
    · by_cases K : KK t j i = 0
      --> K : KK t j i = 0
      · simp [fc,m,msk,K,cp,cm,cz,qr,qz,av_c]
      --> K : ¬KK t j i = 0
      rw [msk, if_neg K, one_mul, ← av_mul]
      --> ⊢ … ≤ av At fun x => … * aa (AR t i) (AZ t e j) fun r z => den (Vt t (R0 t + e)) u (cy x r z)
      exact av_le _ (fun θ _ => by simpa only [fc,m,if_pos hj] using cel F ht e0 e1 hj hi K u hu θ) (by unfold fc aa; fun_prop) (by unfold aa; /-> ⊢ Continuous fun x => … * av (AR t i) fun x_1 => av (AZ t e j) fun y => (fun r z => den (Vt t (R0 t + e)) u (cy x r z)) x_1 y -/ fun_prop)
    --> x : Space  ⊢ (S2 t fun j i => msk t j i * (II t e j i x * den (Vt t (R0 t + e)) u x)) ≤ …
    trans S2 t fun j i => II t e j i x*(St t (R0 t+e)).indicator (den (Vt t (R0 t+e)) u) x
    --> ⊢ … ≤ S2 t fun j i => II t e j i x * …
    · refine S2_le fun j hj i hi => ?_
      --> j : ℕ;  hj : j < nz t;  i : ℕ;  hi : i < nx t
      --> ⊢ msk t j i * (II t e j i x * den (Vt t (R0 t + e)) u x) ≤ II t e j i x * (St t (R0 t + e)).indicator (den (Vt t (R0 t + e)) u) x
      by_cases hx : x ∈ CL t e j i
      swap; /-> hx : x ∉ CL t e j i -/ simp [II,hx]
      --> hx : x ∈ CL t e j i
      obtain ⟨-,-,-,-,-,-,-,-,a,b⟩ := F.2.2.2.1 t ht j hj i hi
      --> a : 0 < KK t j i ∨ vh t j i ≤ 0
      --> b : KK t j i = 0 ∨ du (xx t (i + 1)) (zz t j) (zz t (j + 1) + al t (j + 1) * de t) < rA t ∨ du (xx t (i + 1)) (zz t j - R0 t - (1 - al t j) * de t) (zz t (j + 1) - R0 t) < rW t
      simp only [II, Set.indicator_of_mem hx, one_mul, msk]
      --> ⊢ (if KK t j i = 0 then 0 else 1) * den (Vt t (R0 t + e)) u x ≤ …
      obtain ⟨⟨r1,r2⟩,z1,z2⟩ := hx
      --> r1 : xx t i ≤ rh x;  r2 : rh x < xx t (i + 1);  z1 : ZZ t e j ≤ x.ofLp 2
      --> z2 : x.ofLp 2 < ZZ t e (j + 1)
      split_ifs with K
      --> K : KK t j i = 0
      --> ⊢ 0 * den (Vt t (R0 t + e)) u x ≤ (St t (R0 t + e)).indicator (den (Vt t (R0 t + e)) u) x
      · rw [zero_mul]; /-> ⊢ 0 ≤ (St t (R0 t + e)).indicator (den (Vt t (R0 t + e)) u) x -/ exact Set.indicator_apply_nonneg fun _ => den_0 ((vb_le F ht e0 e1 hj x (h i hi).2 r1 r2.le z1 z2.le).trans (a.resolve_left (by omega)))
      --> K : ¬KK t j i = 0
      --> ⊢ 1 * den (Vt t (R0 t + e)) u x ≤ (St t (R0 t + e)).indicator (den (Vt t (R0 t + e)) u) x
      have := zf F ht e0 e1 hj
      --> this : 0 < lo t j ∧ lo t j ≤ ZZ t e (j + 1) - ZZ t e j ∧ ZZ t e (j + 1) - ZZ t e j ≤ Numerics.hi t j ∧ 0 ≤ al t j * e ∧ al t j * e ≤ al t (j + 1) * e ∧ al t (j + 1) * e ≤ e ∧ al t (j + 1) * e ≤ al t (j + 1) * de t ∧ (1 - al t j) * e ≤ (1 - al t j) * de t
      unfold ZZ at z1 z2
      --> z1 : zz t j + al t j * e ≤ x.ofLp 2;  z2 : x.ofLp 2 < zz t (j + 1) + al t (j + 1) * e
      rw [one_mul, Set.indicator_of_mem]
      --> ⊢ x ∈ St t (R0 t + e)
      refine (b.resolve_left K).imp (fun b => ?_) fun b => ?_ <;> refine mem_ball_iff_norm.2 (lt_of_le_of_lt ?_ b)
      --> b : du (xx t (i + 1)) (zz t j) (zz t (j + 1) + al t (j + 1) * de t) < rA t
      --> ⊢ ‖x - 0‖ ≤ du (xx t (i + 1)) (zz t j) (zz t (j + 1) + al t (j + 1) * de t)
      · rw [sub_zero, nrz0]; /-> ⊢ √(rh x ^ 2 + x.ofLp 2 ^ 2) ≤ du (xx t (i + 1)) (zz t j) (zz t (j + 1) + al t (j + 1) * de t) -/ exact le_du (sqrt_nonneg _) r2.le (by linarith) (by linarith)
      --> b : du (xx t (i + 1)) (zz t j - R0 t - (1 - al t j) * de t) (zz t (j + 1) - R0 t) < rW t
      --> ⊢ ‖x - (R0 t + e) • ee 2‖ ≤ du (xx t (i + 1)) (zz t j - R0 t - (1 - al t j) * de t) (zz t (j + 1) - R0 t)
      · rw [nrz]; /-> ⊢ √(rh x ^ 2 + (x.ofLp 2 - (R0 t + e)) ^ 2) ≤ … -/ exact le_du (sqrt_nonneg _) r2.le (by linarith) (by linarith)
    --> ⊢ (S2 t fun j i => II t e j i x * …) ≤ (St t (R0 t + e)).indicator (den (Vt t (R0 t + e)) u) x
    · have := (part F ht e0 e1 x).2
      --> this : x ∈ St t (R0 t + e) → (S2 t fun x1 x2 => II t e x1 x2 x) = 1
      simp only [S2, ← Finset.sum_mul] at this ⊢
      --> this : x ∈ St t (R0 t + e) → ∑ x_1 ∈ range (nz t), ∑ x_2 ∈ range (nx t), II t e x_1 x_2 x = 1
      --> ⊢ (∑ i ∈ range (nz t), ∑ i_1 ∈ range (nx t), II t e i i_1 x) * … ≤ …
      by_cases hx : x ∈ St t (R0 t+e)
      --> hx : x ∈ St t (R0 t + e)
      · rw [this hx, one_mul]
      --> hx : x ∉ St t (R0 t + e)
      · simp [hx]
  --> ⊢ ∑ a ∈ range (rk t), (S2 t fun j i => kk t a j i * av At fun x => m j i * aa (AR t i) (AZ t e j) fun r z => u (cy x r z)) ^ 2 ≤ …
  · rw [Finset.sum_range]
    --> ⊢ ∑ i, (S2 t fun j i_1 => kk t (↑i) j i_1 * av At fun x => m j i_1 * aa (AR t i_1) (AZ t e j) fun r z => u (cy x r z)) ^ 2 ≤ …
    refine (Finset.sum_congr rfl fun a _ => congrArg (·^2) ?_).le
    --> a : Fin (rk t);  x✝ : a ∈ Finset.univ
    --> ⊢ (S2 t fun j i => kk t (↑a) j i * av At fun x => m j i * aa (AR t i) (AZ t e j) fun r z => u (cy x r z)) = ∫ (x : Space), …
    refine Eq.trans ?_ ((SI (c a) u c0).2.symm.trans (by simp only [S2, Finset.sum_mul, mul_assoc]))
    --> ⊢ … = S2 t fun j i => c (↑a) j i * (ar t i * (ZZ t e (j + 1) - ZZ t e j) * av At fun θ => aa (AR t i) (AZ t e j) fun r z => u (cy θ r z))
    refine seq' fun j hj => seq' fun i hi => ?_
    --> j : ℕ;  hj : j < nz t;  i : ℕ;  hi : i < nx t  ⊢ (fun j i => …) j i = (fun j i => …) j i
    have := ar0 i hi; have := sub_pos.2 (zlt F ht e0 e1 hj)
    --> this✝ : 0 < ar t i;  this : 0 < ZZ t e (j + 1) - ZZ t e j
    simp only [av_mul, c, m, if_pos hj]; /-> ⊢ kk t (↑a) j i * (msk t j i * av At fun x => …) = kk t (↑a) j i * msk t j i / (ar t i * (ZZ t e (j + 1) - ZZ t e j)) * (… * av At fun x => aa (AR t i) (AZ t e j) fun r z => u (cy x r z)) -/ field_simp
end
open Metric (ball)
def V1 (A B P x : Space) := pc (dist x A)+pc (dist x B)+6*sm (tt 0) (dist x P)
@[fun_prop] lemma V1_c (A B P) : Continuous (V1 A B P) := by unfold V1; /-> ⊢ Continuous fun x => pc (dist x A) + pc (dist x B) + 6 * sm (tt 0) (dist x P) -/ fun_prop
lemma inst2 (F : Facts) (t) (ht : t < sz 0) (A P : Space) (a : R0 t ≤ dist P A) (b : dist P A ≤ R0 t+de t) (W : Space → ℝ) (c : Continuous W) (l : ∀ x, dist x A < rA t ∨ dist x P < rW t → W x ≤ VV t (dist x A) (dist x A) (dist x P)) : Loc (ball A (rA t) ∪ ball P (rW t)) W (BB t) := by
  obtain ⟨e,he⟩ := rigid (P-A)
  --> e : Space ≃ₗᵢ[ℝ] Space;  he : e (‖P - A‖ • ee 2) = P - A
  have H := (inst F ht (e := dist P A-R0 t) (by linarith) (by linarith)).move e A
  --> H : Loc {x | e.symm (x - A) ∈ St t (R0 t + (dist P A - R0 t))} (fun x => Vt t (R0 t + (dist P A - R0 t)) (e.symm (x - A))) (BB t)
  have p (x) : ‖e.symm (x-A)‖ = dist x A := by rw [e.symm.norm_map, dist_eq_norm]
  have q (x) : ‖e.symm (x-A)-dist P A • ee 2‖ = dist x P := by rw [← e.norm_map, e.map_sub, dist_eq_norm, he]; /-> ⊢ ‖e (e.symm (x - A)) - (P - A)‖ = dist x P -/ simp [dist_eq_norm]
  simp only [add_sub_cancel, St, Vt, Set.mem_union, mem_ball_iff_norm, sub_zero, p, q] at H
  --> H : Loc {x | dist x A < rA t ∨ dist x P < rW t} (fun x => VV t (dist x A) (dist x A) (dist x P)) (BB t)
  exact Loc.mono (S := ball A (rA t) ∪ ball P (rW t)) H (measurableSet_ball.union measurableSet_ball) (by simp only [VV_eq]; fun_prop) c l le_rfl
lemma inst3 (F : Facts) (t) (ht : t < sz 0) (A B : Space) (d : 5.594 ≤ dist A B) (a : R0 t = 0) (b : de t = 0) (w : rW t = 0) (z : zA t = 1) (y : zW t = 0) (r : rA t+rB t ≤ 5.594) (W : Space → ℝ) (c : Continuous W) (l : ∀ x, dist x A < rA t → W x ≤ pc (dist x A)+pc (dist x B)-cc t) : Loc (ball A (rA t)) W (BB t) := by
  have := inst2 F t ht A A (by simp [a]) (by simp [a,b]) W c fun x h => by
    --> x : Space;  h : dist x A < rA t ∨ dist x A < rW t  ⊢ W x ≤ VV t (dist x A) (dist x A) (dist x A)
    have h := h.resolve_right (by simp [w])
    --> h : dist x A < rA t
    have := dist_triangle_left A B x
    --> this : dist A B ≤ dist x A + dist x B
    have := pc_an F (r := max (rB t) (5.594-dist x A)) (s := dist x B) (max_le (by linarith) (by linarith))
    --> this : pc (dist x B) ≤ pc (max (rB t) (5.594 - dist x A))
    rw [VV_eq,z,y]; push_cast; /-> ⊢ W x ≤ 1 * (pc (dist x A) + pc (max (rB t) (5.594 - dist x A))) + 0 * sm (tt 0) (dist x A) - cc t -/ linarith [l x h]
  --> this : Loc (ball A (rA t) ∪ ball A (rW t)) W (BB t)
  simpa [w] using this
lemma one (F : Facts) (A B P : Space) (d : 5.594 ≤ dist A B) : ∃ c, OB (fun u => ∫ x, den (fun x => V1 A B P x-c) u x) (EE 0+3*(pc (dist P A)+pc (dist P B))-8*c) := by
  wlog o : dist P A ≤ dist P B generalizing A B
  --> this : ∀ (A B : Space), 5.594 ≤ dist A B → dist P A ≤ dist P B → ∃ c, OB (fun u => ∫ (x : Space), den (fun x => V1 A B P x - c) u x) (EE 0 + 3 * (pc (dist P A) + pc (dist P B)) - 8 * c)
  --> o : ¬dist P A ≤ dist P B
  · obtain ⟨c,h⟩ := this B A (by rwa [dist_comm]) (by linarith)
    --> c : ℝ
    --> h : OB (fun u => ∫ (x : Space), den (fun x => V1 B A P x - c) u x) (EE 0 + 3 * (pc (dist P B) + pc (dist P A)) - 8 * c)
    use c; /-> ⊢ OB (fun u => ∫ (x : Space), den (fun x => V1 A B P x - c) u x) (EE 0 + 3 * (pc (dist P A) + pc (dist P B)) - 8 * c) -/ simpa only [V1, add_comm (pc (dist _ B))] using h
  --> o : dist P A ≤ dist P B
  obtain ⟨⟨s,r0⟩,N,R,-⟩ := F.2.2.2.2.2
  --> s : sz 0 = 2 * sz 3 + 2;  r0 : RR 0 = 0
  --> R : zA 0 = 1 ∧ zW 0 = 0 ∧ zA 1 = 0 ∧ zW 1 = 6 ∧ R0 0 = 0 ∧ de 0 = 0 ∧ R0 1 = 0 ∧ de 1 = 0 ∧ rW 0 = 0 ∧ rA 1 = 0 ∧ rB 0 = rA 0 ∧ rA 0 ≤ 2.797 ∧ 1 ≤ rW 1 * tt 0 ∧ rA 0 + rW 1 ≤ RR (sz 3) ∧ 0 ≤ cc 1 ∧ cc 1 + 2 * pc (rA 0) ≤ cc 0 ∧ 8 * cc 0 + 2 * BB 0 + BB 1 ≤ EE 0
  have mb {A : Space} {r} : MeasurableSet (ball A r) := measurableSet_ball
  have T (x) := And.intro (dist_triangle_left A B x) (And.intro (dist_triangle_left P A x) (dist_triangle_left P B x))
  --> T : ∀ (x : Space), dist A B ≤ dist x A + dist x B ∧ dist P A ≤ dist x P + dist x A ∧ dist P B ≤ dist x P + dist x B
  have pA := pc_nn F (dist P A); have pB := pc_nn F (dist P B)
  --> pA : 0 ≤ pc (dist P A);  pB : 0 ≤ pc (dist P B)
  have d' : 5.594 ≤ dist B A := by rwa [dist_comm]
  by_cases f : RR (sz 3) ≤ dist P A
  --> f : RR (sz 3) ≤ dist P A
  · obtain ⟨a1,a2,a3,a4,a5,a6,a7,a8,a9,b1,b2,b3,b4,b5,b6,b7,b8⟩ := R
    --> a1 : zA 0 = 1;  a2 : zW 0 = 0;  a3 : zA 1 = 0;  a4 : zW 1 = 6;  a5 : R0 0 = 0;  a6 : de 0 = 0
    --> a7 : R0 1 = 0;  a8 : de 1 = 0;  a9 : rW 0 = 0;  b1 : rA 1 = 0;  b2 : rB 0 = rA 0;  b3 : rA 0 ≤ 2.797
    --> b4 : 1 ≤ rW 1 * tt 0;  b5 : rA 0 + rW 1 ≤ RR (sz 3);  b6 : 0 ≤ cc 1;  b7 : cc 1 + 2 * pc (rA 0) ≤ cc 0
    --> b8 : 8 * cc 0 + 2 * BB 0 + BB 1 ≤ EE 0
    have Z {s} := sm_0 (s := s) (t0 F) b4
    --> Z : ∀ {s : ℝ}, rW 1 ≤ s → sm (tt 0) s = 0
    have u := inst3 F 0 (by omega) A B d a5 a6 a9 a1 a2 (by linarith) (fun x => V1 A B P x-cc 0) fp fun x h => by rw [V1, Z (by linarith [T x])]; /-> x : Space;  h : dist x A < rA 0  ⊢ pc (dist x A) + pc (dist x B) + 6 * 0 - cc 0 ≤ pc (dist x A) + pc (dist x B) - cc 0 -/ linarith
    --> u : Loc (ball A (rA 0)) (fun x => V1 A B P x - cc 0) (BB 0)
    have v := inst3 F 0 (by omega) B A d' a5 a6 a9 a1 a2 (by linarith) (fun x => V1 A B P x-cc 0) fp fun x h => by rw [V1, Z (by linarith [T x])]; /-> x : Space;  h : dist x B < rA 0  ⊢ pc (dist x A) + pc (dist x B) + 6 * 0 - cc 0 ≤ pc (dist x B) + pc (dist x A) - cc 0 -/ linarith
    --> v : Loc (ball B (rA 0)) (fun x => V1 A B P x - cc 0) (BB 0)
    have w := inst2 F 1 (by omega) P P (by simp [a7]) (by simp [a7,a8]) (fun x => V1 A B P x-cc 0) fp fun x h => by
      --> x : Space;  h : dist x P < rA 1 ∨ dist x P < rW 1
      --> ⊢ V1 A B P x - cc 0 ≤ VV 1 (dist x P) (dist x P) (dist x P)
      have h := h.resolve_left (by simp [b1])
      --> h : dist x P < rW 1
      rw [VV_eq,V1,a3,a4]; push_cast
      --> ⊢ pc (dist x A) + pc (dist x B) + 6 * sm (tt 0) (dist x P) - cc 0 ≤ 0 * (pc (dist x P) + pc (max (rB 1) (5.594 - dist x P))) + 6 * sm (tt 0) (dist x P) - cc 1
      linarith [pc_an F (show rA 0 ≤ dist x A by linarith [T x]), pc_an F (show rA 0 ≤ dist x B by linarith [T x])]
    --> w : Loc (ball P (rA 1) ∪ ball P (rW 1)) (fun x => V1 A B P x - cc 0) (BB 1)
    rw [b1, Metric.ball_zero, Set.empty_union] at w
    --> w : Loc (ball P (rW 1)) (fun x => V1 A B P x - cc 0) (BB 1)
    refine ⟨_, ((u.union v mb mb fp (Metric.ball_disjoint_ball (by linarith))).union w (mb.union mb) mb fp (Disjoint.union_left (Metric.ball_disjoint_ball (by linarith)).symm (Metric.ball_disjoint_ball (by linarith)).symm)).all ((mb.union mb).union mb) fp (fun x h => ?_) (by linarith)⟩
    --> x : Space;  h : x ∉ ball A (rA 0) ∪ ball B (rA 0) ∪ ball P (rW 1)  ⊢ V1 A B P x - cc 0 ≤ 0
    simp at h
    --> h : (rA 0 ≤ dist x A ∧ rA 0 ≤ dist x B) ∧ rW 1 ≤ dist x P
    rw [V1, Z h.2]; /-> ⊢ pc (dist x A) + pc (dist x B) + 6 * 0 - cc 0 ≤ 0 -/ linarith [pc_an F h.1.1, pc_an F h.1.2]
  --> f : ¬RR (sz 3) ≤ dist P A
  clear R
  obtain ⟨q,hq,l1,l2⟩ : ∃ q < sz 3, RR q ≤ dist P A ∧ dist P A ≤ RR (q+1) := by
    by_contra! h
    --> h : ∀ q < sz 3, RR q ≤ dist P A → RR (q + 1) < dist P A  ⊢ False
    have this (q : ℕ) : q ≤ sz 3 → RR q ≤ dist P A := by
      induction q with
      --> ⊢ 0 ≤ sz 3 → RR 0 ≤ dist P A
      | zero => simp [r0]
      --> ih : q ≤ sz 3 → RR q ≤ dist P A  ⊢ q + 1 ≤ sz 3 → RR (q + 1) ≤ dist P A
      | succ q ih => exact fun l => (h q l (ih (by omega))).le
    exact f (this _ le_rfl)
  obtain ⟨a1,a2,a3,a4,a5,a6,a7,a8,a9,b1,b2,b3,b4,b5,b6,b7,b8⟩ := N q hq
  --> a1 : zA (2 * q + 2) = 1;  a2 : zW (2 * q + 2) = 6;  a3 : zA (2 * q + 3) = 1;  a4 : zW (2 * q + 3) = 0
  --> a5 : R0 (2 * q + 3) = 0;  a6 : de (2 * q + 3) = 0;  a7 : rW (2 * q + 3) = 0
  --> a8 : rB (2 * q + 3) = rA (2 * q + 2);  a9 : rB (2 * q + 2) = rA (2 * q + 3)
  --> b1 : cc (2 * q + 3) = cc (2 * q + 2);  b2 : R0 (2 * q + 2) = RR q
  --> b3 : RR (q + 1) ≤ RR q + de (2 * q + 2);  b4 : 1 ≤ rW (2 * q + 2) * tt 0
  --> b5 : rA (2 * q + 2) + rA (2 * q + 3) ≤ 5.594
  --> b6 : rW (2 * q + 2) + rA (2 * q + 3) ≤ max 2.797 (max (RR q) (5.594 - RR (q + 1)))
  --> b7 : pc (rA (2 * q + 2)) + pc (rA (2 * q + 3)) ≤ cc (2 * q + 2)
  --> b8 : 8 * cc (2 * q + 2) + BB (2 * q + 2) + BB (2 * q + 3) ≤ EE 0 + 3 * pc (RR (q + 1))
  have Z {s} := sm_0 (s := s) (t0 F) b4
  --> Z : ∀ {s : ℝ}, rW (2 * q + 2) ≤ s → sm (tt 0) s = 0
  replace b6 : _ ≤ dist P B := b6.trans (max_le (by linarith [T P]) (max_le (by linarith) (by linarith [T P])))
  --> b6 : rW (2 * q + 2) + rA (2 * q + 3) ≤ dist P B
  have v := inst3 F _ (by omega) B A d' a5 a6 a7 a3 a4 (by linarith) (fun x => V1 A B P x-cc (2*q+2)) fp fun x h => by rw [V1, Z (by linarith [T x])]; /-> x : Space;  h : dist x B < rA (2 * q + 3)  ⊢ pc (dist x A) + pc (dist x B) + 6 * 0 - cc (2 * q + 2) ≤ pc (dist x B) + pc (dist x A) - cc (2 * q + 3) -/ linarith
  --> v : Loc (ball B (rA (2 * q + 3))) (fun x => V1 A B P x - cc (2 * q + 2)) (BB (2 * q + 3))
  have w := inst2 F (2*q+2) (by omega) A P (by linarith) (by linarith) (fun x => V1 A B P x-cc (2*q+2)) fp fun x h => by
    --> x : Space;  h : dist x A < rA (2 * q + 2) ∨ dist x P < rW (2 * q + 2)
    --> ⊢ V1 A B P x - cc (2 * q + 2) ≤ VV (2 * q + 2) (dist x A) (dist x A) (dist x P)
    have := pc_an F (r := max (rB (2*q+2)) (5.594-dist x A)) (s := dist x B) (max_le (by rcases h with h|h <;> linarith [T x]) (by linarith [T x]))
    --> this : pc (dist x B) ≤ pc (max (rB (2 * q + 2)) (5.594 - dist x A))
    rw [VV_eq,V1,a1,a2]; push_cast; /-> ⊢ pc (dist x A) + pc (dist x B) + 6 * sm (tt 0) (dist x P) - cc (2 * q + 2) ≤ 1 * (pc (dist x A) + pc (max (rB (2 * q + 2)) (5.594 - dist x A))) + 6 * sm (tt 0) (dist x P) - cc (2 * q + 2) -/ linarith
  --> w : Loc (ball A (rA (2 * q + 2)) ∪ ball P (rW (2 * q + 2))) (fun x => V1 A B P x - cc (2 * q + 2)) (BB (2 * q + 2))
  refine ⟨_, (w.union v (mb.union mb) mb fp (Disjoint.union_left (Metric.ball_disjoint_ball (by linarith)) (Metric.ball_disjoint_ball b6))).all ((mb.union mb).union mb) fp (fun x h => ?_) (by linarith [pc_an F l2])⟩
  --> x : Space;  h : x ∉ ball A (rA (2 * q + 2)) ∪ ball P (rW (2 * q + 2)) ∪ ball B (rA (2 * q + 3))
  --> ⊢ V1 A B P x - cc (2 * q + 2) ≤ 0
  simp at h
  --> h : (rA (2 * q + 2) ≤ dist x A ∧ rW (2 * q + 2) ≤ dist x P) ∧ rA (2 * q + 3) ≤ dist x B
  rw [V1, Z h.1.2]; /-> ⊢ pc (dist x A) + pc (dist x B) + 6 * 0 - cc (2 * q + 2) ≤ 0 -/ linarith [pc_an F h.1.1, pc_an F h.2]
def ov (s : ℝ) := max 0 (1-s)^2*(1+s/2)
lemma lens0 (R d : ℝ) (R0 : 0 < R) (d0 : 0 ≤ d) : volume.real (Metric.ball (0:Space) R ∩ Metric.ball (d • ee 2) R) = 4*π/3*R^3*ov (d/(2*R)) := by
  rcases le_or_gt (2*R) d with l|l
  --> l : 2 * R ≤ d
  · rw [(Metric.ball_disjoint_ball (by simp [ee, norm_smul, abs_of_nonneg d0]; linarith)).inter_eq, ov, max_eq_left (sub_nonpos.2 ((one_le_div (by positivity)).2 l))]; /-> ⊢ volume.real ∅ = 4 * π / 3 * R ^ 3 * (0 ^ 2 * (1 + d / (2 * R) / 2)) -/ simp
  --> l : d < 2 * R
  have m : MeasurableSet (Metric.ball (0:Space) R ∩ Metric.ball (d • ee 2) R) := measurableSet_ball.inter measurableSet_ball
  rw [← integral_indicator_one m, cyl (Set.indicator _ 1) ((integrable_indicator_iff m).2 ((integrableOn_const measure_ball_lt_top.ne).mono_set Set.inter_subset_left))]
  --> ⊢ ∫ (z : ℝ), ∫ (p : ℝ × ℝ) in Set.Ioi 0 ×ˢ Ioo (-π) π, p.1 * (ball 0 R ∩ ball (d • ee 2) R).indicator 1 (cy p.2 p.1 z) = …
  let g (z : ℝ) := R^2-max (z^2) ((z-d)^2)
  trans ∫ z, π*max (g z) 0
  --> ⊢ … = ∫ (z : ℝ), π * max (g z) 0
  · congr 1; ext z
    --> z : ℝ  ⊢ … = π * max (g z) 0
    rw [setIntegral_congr_fun (g := fun p : ℝ × ℝ => (Set.Iio √(g z)).indicator (fun r => r) p.1*(fun _ => (1:ℝ)) p.2) (measurableSet_Ioi.prod measurableSet_Ioo), Measure.volume_eq_prod, setIntegral_prod_mul _ (fun _ => (1:ℝ)), setIntegral_indicator measurableSet_Iio, Set.Ioi_inter_Iio, ← integral_Ioc_eq_integral_Ioo, ← intervalIntegral.integral_of_le (sqrt_nonneg _), integral_id, sq_sqrt']
    --> ⊢ (max (g z) 0 - 0 ^ 2) / 2 * ∫ (y : ℝ) in Ioo (-π) π, 1 = π * max (g z) 0
    · simp [pi_pos.le]; /-> ⊢ max (g z) 0 / 2 * (π + π) = π * max (g z) 0 -/ ring
    --> ⊢ Set.EqOn (fun p => …) (fun p => (Set.Iio √(g z)).indicator (fun r => r) p.1 * (fun x => 1) p.2) (Set.Ioi 0 ×ˢ Ioo (-π) π)
    intro p hp
    --> p : ℝ × ℝ;  hp : p ∈ Set.Ioi 0 ×ˢ Ioo (-π) π
    --> ⊢ (fun p => p.1 * (ball 0 R ∩ ball (d • ee 2) R).indicator 1 (cy p.2 p.1 z)) p = (fun p => (Set.Iio √(g z)).indicator (fun r => r) p.1 * (fun x => 1) p.2) p
    have : cy p.2 p.1 z ∈ Metric.ball (0:Space) R ∩ Metric.ball (d • ee 2) R ↔ p.1 < √(g z) := by
      rw [Set.mem_inter_iff, mem_ball_zero_iff, mem_ball_iff_norm, nrz, nrz0, z_cy, rh_cy _ _ _ (le_of_lt hp.1), sqrt_lt' R0, sqrt_lt' R0, lt_sqrt (le_of_lt hp.1), ← max_lt_iff, max_add_add_left, lt_sub_iff_add_lt]
    simp only [Set.indicator, this]; /-> ⊢ (p.1 * if p.1 < √(g z) then 1 (cy p.2 p.1 z) else 0) = (if p.1 ∈ Set.Iio √(g z) then p.1 else 0) * 1 -/ simp
  --> ⊢ ∫ (z : ℝ), π * max (g z) 0 = 4 * π / 3 * R ^ 3 * ov (d / (2 * R))
  rw [integral_const_mul, ← intervalIntegral.integral_eq_integral_of_support_subset (a := d-R) (b := R), ← intervalIntegral.integral_add_adjacent_intervals (b := d/2) (by ii) (by ii), intervalIntegral.integral_congr (g := fun z => R^2-(z-d)^2), intervalIntegral.integral_congr (a := d/2) (g := fun z => R^2-z^2), intervalIntegral.integral_comp_sub_right (fun z => R^2-z^2), ov, max_eq_right (sub_nonneg.2 ((div_le_one (by positivity)).2 l.le))]
  --> ⊢ π * ((∫ (x : ℝ) in d - R - d..d / 2 - d, R ^ 2 - x ^ 2) + ∫ (x : ℝ) in d / 2..R, R ^ 2 - x ^ 2) = 4 * π / 3 * R ^ 3 * ((1 - d / (2 * R)) ^ 2 * (1 + d / (2 * R) / 2))
  · simp; field_simp; /-> ⊢ 2 * (2 ^ 2 * R ^ 2 * (d * (1 - 2) + 2 * R) * (2 + 1) - (d ^ 3 * (1 - 2) ^ 3 - -(2 ^ 3 * R ^ 3)) + (2 ^ 2 * R ^ 2 * (2 + 1) * (2 * R - d) - (2 ^ 3 * R ^ 3 - d ^ 3))) * 3 = (2 + 1) * (2 * R - d) ^ 2 * 4 * (2 ^ 2 * R + d) -/ ring
  --> ⊢ Set.EqOn (fun x => max (g x) 0) (fun z => R ^ 2 - z ^ 2) (Set.uIcc (d / 2) R)
  · intro z hz; rw [Set.uIcc_of_le (by linarith)] at hz; obtain ⟨_,_⟩ := hz
    --> z : ℝ;  left✝ : d / 2 ≤ z;  right✝ : z ≤ R  ⊢ (fun x => max (g x) 0) z = (fun z => R ^ 2 - z ^ 2) z
    simp only [g]; /-> ⊢ max (R ^ 2 - max (z ^ 2) ((z - d) ^ 2)) 0 = R ^ 2 - z ^ 2 -/ rw [max_eq_left (a := z^2) (by nlinarith), max_eq_left (by nlinarith)]
  --> ⊢ Set.EqOn (fun x => max (g x) 0) (fun z => R ^ 2 - (z - d) ^ 2) (Set.uIcc (d - R) (d / 2))
  · intro z hz; rw [Set.uIcc_of_le (by linarith)] at hz; obtain ⟨_,_⟩ := hz
    --> z : ℝ;  left✝ : d - R ≤ z;  right✝ : z ≤ d / 2
    --> ⊢ (fun x => max (g x) 0) z = (fun z => R ^ 2 - (z - d) ^ 2) z
    simp only [g]; /-> ⊢ max (R ^ 2 - max (z ^ 2) ((z - d) ^ 2)) 0 = R ^ 2 - (z - d) ^ 2 -/ rw [max_eq_right (a := z^2) (by nlinarith), max_eq_left (by nlinarith)]
  --> ⊢ (support fun a => max (g a) 0) ⊆ Set.Ioc (d - R) R
  · intro z hz
    --> z : ℝ;  hz : z ∈ support fun a => max (g a) 0  ⊢ z ∈ Set.Ioc (d - R) R
    have : 0 < g z := by simpa using hz
    obtain ⟨_,_⟩ := max_lt_iff.1 (sub_pos.1 this)
    --> left✝ : z ^ 2 < R ^ 2;  right✝ : (z - d) ^ 2 < R ^ 2
    constructor <;> nlinarith
lemma lens (R : ℝ) (R0 : 0 < R) (A B : Space) : volume.real (Metric.ball A R ∩ Metric.ball B R) = 4*π/3*R^3*ov (dist A B/(2*R)) := by
  obtain ⟨e,he⟩ := rigid (B-A)
  --> e : Space ≃ₗᵢ[ℝ] Space;  he : e (‖B - A‖ • ee 2) = B - A
  rw [← lens0 _ _ R0 dist_nonneg, ← ((measurePreserving_add_right volume A).comp e.measurePreserving).measureReal_preimage (measurableSet_ball.inter measurableSet_ball).nullMeasurableSet]
  --> ⊢ volume.real ((fun x => x + A) ∘ ⇑e ⁻¹' (ball A R ∩ ball B R)) = volume.real (ball 0 R ∩ ball (dist A B • ee 2) R)
  congr 1; ext x
  --> x : Space
  --> ⊢ x ∈ (fun x => x + A) ∘ ⇑e ⁻¹' (ball A R ∩ ball B R) ↔ x ∈ ball 0 R ∩ ball (dist A B • ee 2) R
  have : ‖x-dist A B • ee 2‖ = ‖e x+A-B‖ := by rw [← e.norm_map, e.map_sub, dist_eq_norm', he]; congr 1; /-> ⊢ e x - (B - A) = e x + A - B -/ abel
  simp only [Set.mem_preimage, Set.mem_inter_iff, mem_ball_iff_norm, this]; /-> ⊢ ‖((fun x => x + A) ∘ ⇑e) x - A‖ < R ∧ ‖((fun x => x + A) ∘ ⇑e) x - B‖ < R ↔ ‖x - 0‖ < R ∧ ‖e x + A - B‖ < R -/ simp
lemma ov_pos {ι} [Fintype ι] (q : ι → ℤ) (y : ι → Space) (t : ℝ) (h : 0 < t) : ∑ a, (q a:ℝ) ≤ ∑ a, ∑ b, q a*q b*ov (dist (y a) (y b)*t) := by
  obtain ⟨R,R0,e⟩ : ∃ R : ℝ, 0 < R ∧ ∀ d, d/(2*R) = d*t := ⟨1/(2*t), by positivity, fun d => by field_simp⟩
  let f (a b) : Space → ℝ := (Metric.ball (y a) R ∩ Metric.ball (y b) R).indicator 1
  have I (a b) : Integrable (f a b) := (integrable_indicator_iff (measurableSet_ball.inter measurableSet_ball)).2 ((integrableOn_const measure_ball_lt_top.ne).mono_set Set.inter_subset_left)
  have J (a b) : ∫ x, f a b x = ov (dist (y a) (y b)*t)*(4*π/3*R^3) := by rw [integral_indicator_one (measurableSet_ball.inter measurableSet_ball), lens R R0, e, mul_comm]
  have P (x) : ∑ a, q a*f a a x ≤ ∑ a, ∑ b, q a*q b*f a b x := by
    have := Int.cast_le (R := ℝ).2 (Int.le_self_sq (∑ a, if dist x (y a) < R then q a else 0))
    --> this : ↑(∑ a, if dist x (y a) < R then q a else 0) ≤ ↑((∑ a, if dist x (y a) < R then q a else 0) ^ 2)
    rw [sq, Finset.sum_mul_sum] at this; push_cast at this
    --> this : (∑ x_1, if dist x (y x_1) < R then ↑(q x_1) else 0) ≤ ∑ x_1, ∑ x_2, (if dist x (y x_1) < R then ↑(q x_1) else 0) * if dist x (y x_2) < R then ↑(q x_2) else 0
    refine le_trans (le_of_eq (Finset.sum_congr rfl fun a _ => ?_)) (this.trans_eq (Finset.sum_congr rfl fun a _ => ?_))
    --> a : ι;  x✝ : a ∈ Finset.univ  ⊢ ↑(q a) * f a a x = if dist x (y a) < R then ↑(q a) else 0
    · simp [f, Set.indicator]
    --> a : ι;  x✝ : a ∈ Finset.univ
    --> ⊢ (∑ x_1, (if dist x (y a) < R then ↑(q a) else 0) * if dist x (y x_1) < R then ↑(q x_1) else 0) = ∑ b, ↑(q a) * ↑(q b) * f a b x
    · refine Finset.sum_congr rfl fun b _ => ?_
      --> b : ι;  x✝ : b ∈ Finset.univ
      --> ⊢ (… * if dist x (y b) < R then ↑(q b) else 0) = ↑(q a) * ↑(q b) * f a b x
      by_cases u : dist x (y a) < R <;> simp [f, Set.indicator, u]
  clear_value f
  have H := integral_mono (μ := volume) fp fp P
  --> H : ∫ (x : Space), ∑ a, ↑(q a) * f a a x ≤ ∫ (x : Space), ∑ a, ∑ b, ↑(q a) * ↑(q b) * f a b x
  have p : 0 < 4*π/3*R^3 := by positivity
  generalize 4*π/3*R^3 = v at *
  --> v : ℝ;  J : ∀ (a b : ι), ∫ (x : Space), f a b x = ov (dist (y a) (y b) * t) * v;  p : 0 < v
  simp (disch := intros; fun_prop) only [integral_finset_sum, integral_const_mul, J] at H
  --> H : ∑ x, ↑(q x) * (ov (dist (y x) (y x) * t) * v) ≤ ∑ x, ∑ x_1, ↑(q x) * ↑(q x_1) * (ov (dist (y x) (y x_1) * t) * v)
  simp only [← mul_assoc, ← Finset.sum_mul] at H
  --> H : (∑ i, ↑(q i) * ov (dist (y i) (y i) * t)) * v ≤ (∑ i, ∑ i_1, ↑(q i) * ↑(q i_1) * ov (dist (y i) (y i_1) * t)) * v
  simpa [show ov 0 = 1 by simp [ov]] using le_of_mul_le_mul_right H p
def ww (t r : ℝ) := 8/3*∫ s in 0..t, ov (r*s)
lemma ww0 (t) : ww t 0 = 8/3*t := by simp [ww, ov]
lemma ww1 {t r : ℝ} (h : 0 < t) (p : 0 < r) : ww t r = 1/r-ss t r := by
  have a (t : ℝ) (h : 0 < t) (l : r*t ≤ 1) : ww t r = 1/r-ss t r := by
    rw [ww, intervalIntegral.integral_congr (g := fun s => 1-(3*r/2)*s^1+(r^3/2)*s^3), intervalIntegral.integral_add (by ii) (by ii), intervalIntegral.integral_sub (by ii) (by ii), ss, max_eq_right (by linarith)]
    --> ⊢ 8 / 3 * (((∫ (x : ℝ) in 0..t, 1) - ∫ (x : ℝ) in 0..t, 3 * r / 2 * x ^ 1) + ∫ (x : ℝ) in 0..t, r ^ 3 / 2 * x ^ 3) = 1 / r - (1 - r * t) ^ 3 * (1 / r + t / 3)
    · simp only [intervalIntegral.integral_const_mul, integral_pow]; simp; field_simp; /-> ⊢ 8 * t * r * ((2 * (1 + 1) - 3 * t * r) * (3 + 1) + t ^ 3 * r ^ 3 * (1 + 1)) = 2 * (1 + 1) * (3 + 1) * (3 - (1 - t * r) ^ 3 * (3 + t * r)) -/ ring
    --> ⊢ Set.EqOn (fun s => ov (r * s)) (fun s => 1 - 3 * r / 2 * s ^ 1 + r ^ 3 / 2 * s ^ 3) (Set.uIcc 0 t)
    · intro s hs; rw [Set.uIcc_of_le h.le] at hs
      --> s : ℝ;  hs : s ∈ Icc 0 t
      --> ⊢ (fun s => ov (r * s)) s = (fun s => 1 - 3 * r / 2 * s ^ 1 + r ^ 3 / 2 * s ^ 3) s
      simp only [ov]; rw [max_eq_right (by nlinarith [hs.2])]; /-> ⊢ (1 - r * s) ^ 2 * (1 + r * s / 2) = 1 - 3 * r / 2 * s ^ 1 + r ^ 3 / 2 * s ^ 3 -/ ring
  rcases le_total (r*t) 1 with l|l
  --> l : r * t ≤ 1
  · exact a t h l
  --> l : 1 ≤ r * t
  have e : r*(1/r) = 1 := by field_simp
  have b := a (1/r) (by positivity) e.le
  --> b : ww (1 / r) r = 1 / r - ss (1 / r) r
  rw [ww, ← intervalIntegral.integral_add_adjacent_intervals (b := 1/r) (by unfold ov; ii) (by unfold ov; ii), intervalIntegral.integral_congr (a := 1/r) (g := fun _ => 0)]
  --> ⊢ 8 / 3 * ((∫ (x : ℝ) in 0..1 / r, ov (r * x)) + ∫ (x : ℝ) in 1 / r..t, 0) = 1 / r - ss t r
  · simpa [ww, ss, l, p.ne'] using b
  --> ⊢ Set.EqOn (fun x => ov (r * x)) (fun x => 0) (Set.uIcc (1 / r) t)
  · intro s hs; rw [Set.uIcc_of_le (by nlinarith)] at hs
    --> s : ℝ;  hs : s ∈ Icc (1 / r) t  ⊢ (fun x => ov (r * x)) s = (fun x => 0) s
    simp only [ov]; rw [max_eq_left (by nlinarith [hs.1])]; /-> ⊢ 0 ^ 2 * (1 + r * s / 2) = 0 -/ ring
lemma fdl {ι} [Fintype ι] (q : ι → ℤ) (y : ι → Space) (t : ι → ℝ) (h : ∀ a, 0 < t a) : ∑ a, q a*ww (t a) 0 ≤ ∑ a, ∑ b, q a*q b*ww (min (t a) (t b)) (dist (y a) (y b)) := by
  let f (t r : ℝ) := (Set.Ioc 0 t).indicator fun s => ov (r*s)
  have I (t r) : Integrable (f t r) := (integrable_indicator_iff measurableSet_Ioc).2 (Continuous.integrableOn_Ioc (by unfold ov; /-> h : ∀ (a : ι), 0 < t✝ a;  t r : ℝ  ⊢ Continuous fun s => max 0 (1 - r * s) ^ 2 * (1 + r * s / 2) -/ fun_prop))
  have J (t r) (h : 0 < t) : ∫ s, f t r s = ww t r*(3/8) := by rw [integral_indicator measurableSet_Ioc, ww, intervalIntegral.integral_of_le h.le]; /-> ⊢ ∫ (x : ℝ) in Set.Ioc 0 t, ov (r * x) = (8 / 3 * ∫ (x : ℝ) in Set.Ioc 0 t, ov (r * x) ∂volume) * (3 / 8) -/ ring
  have P (s) : ∑ a, q a*f (t a) 0 s ≤ ∑ a, ∑ b, q a*q b*f (min (t a) (t b)) (dist (y a) (y b)) s := by
    by_cases p : 0 < s
    swap; /-> p : ¬0 < s -/ simp [f,p]
    --> p : 0 < s
    convert ov_pos (fun a => if s ≤ t a then q a else 0) y s p using 2 with a _ a
    --> a : ι;  a✝ : a ∈ Finset.univ  ⊢ ↑(q a) * f (t a) 0 s = ↑(if s ≤ t a then q a else 0)
    · simp [f, Set.indicator, p, ov]
    --> a : ι;  a✝ : a ∈ Finset.univ
    --> ⊢ … = ∑ b, ↑(if s ≤ t a then q a else 0) * ↑(if s ≤ t b then q b else 0) * ov (dist (y a) (y b) * s)
    · refine Finset.sum_congr rfl fun b _ => ?_
      --> b : ι;  x✝ : b ∈ Finset.univ
      --> ⊢ ↑(q a) * ↑(q b) * f (min (t a) (t b)) (dist (y a) (y b)) s = ↑(if s ≤ t a then q a else 0) * ↑(if s ≤ t b then q b else 0) * ov (dist (y a) (y b) * s)
      by_cases u : s ≤ t a <;> simp [f, Set.indicator, u, p]
  clear_value f
  have H := integral_mono (μ := volume) fp fp P
  --> H : ∫ (x : ℝ), ∑ a, ↑(q a) * f (t a) 0 x ≤ ∫ (x : ℝ), ∑ a, ∑ b, ↑(q a) * ↑(q b) * f (min (t a) (t b)) (dist (y a) (y b)) x
  simp (disch := intros; fun_prop) only [integral_finset_sum, integral_const_mul, J _ _ (h _), J _ _ (lt_min (h _) (h _))] at H
  --> H : ∑ x, ↑(q x) * (ww (t x) 0 * (3 / 8)) ≤ ∑ x, ∑ x_1, ↑(q x) * ↑(q x_1) * (ww (min (t x) (t x_1)) (dist (y x) (y x_1)) * (3 / 8))
  simp only [← mul_assoc, ← Finset.sum_mul] at H
  --> H : (∑ i, ↑(q i) * ww (t i) 0) * (3 / 8) ≤ (∑ i, ∑ i_1, ↑(q i) * ↑(q i_1) * ww (min (t i) (t i_1)) (dist (y i) (y i_1))) * (3 / 8)
  linarith
section
variable {ι : Type} [Fintype ι] [DecidableEq ι]
def gl (p : ι → Prop) [DecidablePred p] (z : {i // ¬p i} → Space) (y : {i // p i} → Space) (i : ι) : Space := if h : p i then y ⟨i,h⟩ else z ⟨i,h⟩
lemma slices (p : ι → Prop) [DecidablePred p] {F : (ι → Space) → ℝ} (I : Integrable F) (h : ∀ z, 0 ≤ ∫ y, F (gl p z y)) : 0 ≤ ∫ x, F x := by
  have m := (volume_preserving_piEquivPiSubtypeProd (fun _ : ι => Space) p).symm
  --> m : MeasurePreserving (⇑(MeasurableEquiv.piEquivPiSubtypeProd (fun x => Space) p).symm) volume volume
  rw [← m.integral_comp']
  --> ⊢ 0 ≤ ∫ (x : (Subtype p → Space) × ({ i // ¬p i } → Space)), F ((MeasurableEquiv.piEquivPiSubtypeProd (fun x => Space) p).symm x) ∂volume
  exact (integral_nonneg h).trans_eq (integral_prod_symm _ (m.integrable_comp_of_integrable I)).symm
lemma slice1 (i : ι) {F : (ι → Space) → ℝ} (I : Integrable F) (h : ∀ x, 0 ≤ ∫ y, F (update x i y)) : 0 ≤ ∫ x, F x := by
  refine slices (· = i) I fun z => (h (gl _ z 0)).trans_eq ?_
  rw [← (volume_preserving_funUnique {j // j = i} Space).integral_comp']
  congr!
  rename_i y; funext j; by_cases e : j = i
  · subst e; simp [gl]; rfl
  · simp [gl,e]
lemma BC.co {X Y : Type} [NormedAddCommGroup X] [MeasureSpace X] [NormedAddCommGroup Y] [MeasureSpace Y] {f : X → ℝ} (h : BC f) (g : Y → X) (m : Measurable g) (l : ∀ y, ‖y‖ ≤ ‖g y‖) : BC fun y => f (g y) := ⟨h.m.comp m, h.b.imp fun _ h _ => h _, h.s.imp fun _ h y k => (l y).trans (h _ k)⟩
lemma nup (x : ι → Space) (i y) : ‖y‖ ≤ ‖update x i y‖ := by simpa using norm_le_pi_norm (update x i y) i
lemma BC.up {f : (ι → Space) → ℝ} (h : BC f) (x i) : BC fun y => f (update x i y) := h.co _ fp (nup x i)
lemma slice2 (i : ι) {F G : (ι → Space) → ℝ} (I : BC F) (J : BC G) (h : ∀ x, ∫ y, F (update x i y) ≤ ∫ y, G (update x i y)) : ∫ x, F x ≤ ∫ x, G x := by
  rw [← sub_nonneg, ← integral_sub J.int I.int]
  --> ⊢ 0 ≤ ∫ (a : ι → Space), G a - F a
  exact slice1 i (J.int.sub I.int) fun x => by rw [integral_sub (J.up x i).int (I.up x i).int]; /-> x : ι → Space  ⊢ 0 ≤ (∫ (a : Space), G (update x i a)) - ∫ (a : Space), F (update x i a) -/ linarith [h x]
lemma slice3 (i : ι) {F G : (ι → Space) → ℝ} (I : BC F) (J : BC G) (h : ∀ x, ∫ y, F (update x i y) = ∫ y, G (update x i y)) : ∫ x, F x = ∫ x, G x := (slice2 i I J fun x => (h x).le).antisymm (slice2 i J I fun x => (h x).ge)
def pj (χ : Space → ℝ) (ψ : (ι → Space) → ℝ) (i : ι) (x : ι → Space) := χ (x i)*∫ y, χ y*ψ (update x i y)
variable {χ : Space → ℝ} {ψ : (ι → Space) → ℝ}
lemma pj_bc (a : BC χ) (b : BC ψ) (i) : BC (pj χ ψ i) := by
  have I := a.int
  --> I : Integrable χ volume
  obtain ⟨m,⟨C,c⟩,R,r⟩ := a
  --> m : Measurable χ;  C : ℝ;  c : ∀ (x : Space), ‖χ x‖ ≤ C;  R : ℝ;  r : ∀ (x : Space), χ x ≠ 0 → ‖x‖ ≤ R
  obtain ⟨n,⟨D,d⟩,S,s⟩ := b
  --> n : Measurable ψ;  D : ℝ;  d : ∀ (x : ι → Space), ‖ψ x‖ ≤ D;  S : ℝ
  --> s : ∀ (x : ι → Space), ψ x ≠ 0 → ‖x‖ ≤ S
  refine ⟨Measurable.mul fp (StronglyMeasurable.integral_prod_right' (f := fun p : (ι → Space) × Space => χ p.2*ψ (update p.1 i p.2)) (Measurable.stronglyMeasurable fp)).measurable, ⟨_, fun x => norm_mul_le_of_le (c _) (norm_integral_le_of_norm_le (I.norm.mul_const D) (.of_forall fun y => norm_mul_le_of_le le_rfl (d _)))⟩, max R S, fun x h => ?_⟩
  --> x : ι → Space;  h : pj χ ψ i x ≠ 0  ⊢ ‖x‖ ≤ max R S
  obtain ⟨u,v⟩ := mul_ne_zero_iff.1 h
  --> u : χ (x i) ≠ 0;  v : ∫ (y : Space), χ y * ψ (update x i y) ≠ 0
  obtain ⟨y,hy⟩ : ∃ y, ψ (update x i y) ≠ 0 := by contrapose! v; /-> v : ∀ (y : Space), ψ (update x i y) = 0  ⊢ ∫ (y : Space), χ y * ψ (update x i y) = 0 -/ simp [v]
  have l := le_max_of_le_left (c := S) (r _ u)
  --> l : ‖x i‖ ≤ max R S
  refine (pi_norm_le_iff_of_nonneg ((norm_nonneg _).trans l)).2 fun j => ?_
  --> j : ι  ⊢ ‖x j‖ ≤ max R S
  by_cases e : j = i
  --> e : j = i
  · rwa [e]
  --> e : ¬j = i
  · exact le_max_of_le_right (by simpa [e] using (norm_le_pi_norm _ j).trans (s _ hy))
lemma pj_sl (i x) : ∫ y, pj χ ψ i (update x i y)*ψ (update x i y) = (∫ y, χ y*ψ (update x i y))^2 := by
  simp only [pj, update_self, update_idem, mul_right_comm (χ _) (integral _ _), integral_mul_const, sq]
lemma bessel (a : BC χ) (b : BC ψ) (A : ∀ i j, i ≠ j → ∀ x, ψ (x ∘ Equiv.swap i j) = -ψ x) : ∑ i, ∫ x, pj χ ψ i x*ψ x ≤ (∫ y, χ y*χ y)*∫ x, ψ x*ψ x := by
  have P := pj_bc a b
  --> P : ∀ (i : ι), BC (pj χ ψ i)
  have O (i j) : ∫ x, pj χ ψ i x*pj χ ψ j x = (if i = j then ∫ y, χ y*χ y else 0)*∫ x, pj χ ψ i x*ψ x := by
    rw [← integral_const_mul]
    --> ⊢ … = ∫ (a : ι → Space), … * (pj χ ψ i a * ψ a)
    refine slice3 i ((P i).mul (P j)) (((P i).mul b).cmul _) fun x => ?_
    --> x : ι → Space
    --> ⊢ ∫ (y : Space), pj χ ψ i (update x i y) * pj χ ψ j (update x i y) = ∫ (y : Space), … * (pj χ ψ i (update x i y) * ψ (update x i y))
    rw [integral_const_mul, pj_sl]; split_ifs with e
    --> e : i = j  ⊢ … = (∫ (y : Space), χ y * χ y) * (∫ (y : Space), χ y * ψ (update x i y)) ^ 2
    · simp only [e, pj, update_self, update_idem, ← sq, mul_pow, integral_mul_const]
    --> e : ¬i = j  ⊢ … = 0 * (∫ (y : Space), χ y * ψ (update x i y)) ^ 2
    simp only [pj, update_self, update_idem, update_of_ne (Ne.symm e)]
    --> ⊢ ∫ (y : Space), (χ y * ∫ (y : Space), χ y * ψ (update x i y)) * (χ (x j) * ∫ (y_1 : Space), χ y_1 * ψ (update (update x i y) j y_1)) = …
    let f (y z) := χ y*(χ z*ψ (update (update x i y) j z))
    have s (y z) : f y z = -f z y := by
      have : update (update x i y) j z = update (update x i z) j y ∘ Equiv.swap i j := by funext k; simp only [comp, update_apply, Equiv.swap_apply_def]; /-> k : ι  ⊢ (if k = j then z else if k = i then y else x k) = if (if k = i then j else if k = j then i else k) = j then y else if (if k = i then j else if k = j then i else k) = i then z else x (if k = i then j else if k = j then i else k) -/ grind
      simp only [f]; rw [this, A i j e]; /-> ⊢ χ y * (χ z * -ψ (update (update x i z) j y)) = -(χ z * (χ y * ψ (update (update x i z) j y))) -/ ring
    have I := (b.co (fun p : Space × Space => update (update x i p.1) j p.2) fp fun p => max_le (by simpa [e] using norm_le_pi_norm (update (update x i p.1) j p.2) i) (nup ..)).int
    --> I : Integrable (fun y => ψ (update (update x i y.1) j y.2)) volume
    obtain ⟨C,c⟩ := a.b
    --> C : ℝ;  c : ∀ (x : Space), ‖χ x‖ ≤ C
    have w := integral_integral_swap (f := f) (μ := volume) (ν := volume) ((I.bdd_mul (a.m.comp measurable_snd).aestronglyMeasurable (.of_forall fun _ => c _)).bdd_mul (a.m.comp measurable_fst).aestronglyMeasurable (.of_forall fun _ => c _))
    --> w : ∫ (x : Space) (y : Space), f x y = ∫ (y : Space) (x : Space), f x y
    conv_rhs at w => enter [2,y,2,z]; rw [s]
    --> w : ∫ (x : Space) (y : Space), f x y = ∫ (y : Space) (z : Space), -f y z
    simp only [integral_neg, self_eq_neg, f, integral_const_mul] at w
    --> w : ∫ (x_1 : Space), χ x_1 * ∫ (a : Space), χ a * ψ (update (update x i x_1) j a) = 0
    rw [zero_mul]
    --> ⊢ ∫ (y : Space), (χ y * ∫ (y : Space), χ y * ψ (update x i y)) * (χ (x j) * ∫ (y_1 : Space), χ y_1 * ψ (update (update x i y) j y_1)) = 0
    trans (∫ y, χ y*∫ z, χ z*ψ (update (update x i y) j z))*((∫ z, χ z*ψ (update x i z))*χ (x j))
    --> ⊢ … = (∫ (y : Space), χ y * ∫ (z : Space), χ z * ψ (update (update x i y) j z)) * ((∫ (z : Space), χ z * ψ (update x i z)) * χ (x j))
    · rw [← integral_mul_const]; congr 1; ext y; /-> y : Space  ⊢ (χ y * ∫ (y : Space), χ y * ψ (update x i y)) * (χ (x j) * ∫ (y_1 : Space), χ y_1 * ψ (update (update x i y) j y_1)) = (χ y * ∫ (z : Space), χ z * ψ (update (update x i y) j z)) * ((∫ (z : Space), χ z * ψ (update x i z)) * χ (x j)) -/ ring
    --> ⊢ (∫ (y : Space), χ y * ∫ (z : Space), χ z * ψ (update (update x i y) j z)) * ((∫ (z : Space), χ z * ψ (update x i z)) * χ (x j)) = 0
    · rw [w, zero_mul]
  have Q (t : ℝ) : 0 ≤ (∫ x, ψ x*ψ x)*(t*t)+(2*∑ i, ∫ x, pj χ ψ i x*ψ x)*t+(∫ y, χ y*χ y)*∑ i, ∫ x, pj χ ψ i x*ψ x := by
    have H : 0 ≤ ∫ x, (t*t*(ψ x*ψ x)+2*t*∑ i, pj χ ψ i x*ψ x+∑ i, ∑ j, pj χ ψ i x*pj χ ψ j x) := integral_nonneg fun x => by
      --> x : ι → Space
      --> ⊢ 0 x ≤ t * t * (ψ x * ψ x) + 2 * t * ∑ i, pj χ ψ i x * ψ x + ∑ i, ∑ j, pj χ ψ i x * pj χ ψ j x
      simp only [← Finset.mul_sum, ← Finset.sum_mul, Pi.zero_apply]; /-> ⊢ 0 ≤ t * t * (ψ x * ψ x) + 2 * t * ((∑ i, pj χ ψ i x) * ψ x) + (∑ i, pj χ ψ i x) * ∑ i, pj χ ψ i x -/ linarith [sq_nonneg (t*ψ x+∑ i, pj χ ψ i x)]
    have u := (b.mul b).cmul (t*t)
    --> u : BC fun x => t * t * (ψ x * ψ x)
    have v := (BC.sum .univ fun i => (P i).mul b).cmul (2*t)
    --> v : BC fun x => 2 * t * ∑ i, pj χ ψ i x * ψ x
    have w (i) := BC.sum .univ fun j => (P i).mul (P j)
    --> w : ∀ (i : ι), BC fun x => ∑ i_1, pj χ ψ i x * pj χ ψ i_1 x
    rw [integral_add (u.add v).int (BC.sum _ w).int, integral_add u.int v.int, integral_const_mul, integral_const_mul, integral_finset_sum _ fun i _ => ((P i).mul b).int, integral_finset_sum _ fun i _ => (w i).int] at H
    --> H : 0 ≤ ((t * t * ∫ (a : ι → Space), ψ a * ψ a) + 2 * t * ∑ i, ∫ (a : ι → Space), pj χ ψ i a * ψ a) + ∑ i, ∫ (a : ι → Space), ∑ i_1, pj χ ψ i a * pj χ ψ i_1 a
    rw [Finset.sum_congr rfl fun i _ => integral_finset_sum .univ fun j _ => ((P i).mul (P j)).int] at H
    --> H : 0 ≤ … + ∑ i, ∑ i_1, ∫ (a : ι → Space), pj χ ψ i a * pj χ ψ i_1 a ∂volume
    simp [O, ← Finset.mul_sum] at H
    --> H : 0 ≤ … + (∫ (y : Space), χ y * χ y) * ∑ i, ∫ (a : ι → Space), pj χ ψ i a * ψ a
    linarith
  have D := discrim_le_zero Q
  --> D : discrim (∫ (x : ι → Space), ψ x * ψ x) (2 * ∑ i, ∫ (x : ι → Space), pj χ ψ i x * ψ x) ((∫ (y : Space), χ y * χ y) * ∑ i, ∫ (x : ι → Space), pj χ ψ i x * ψ x) ≤ 0
  have : 0 ≤ (∫ y, χ y*χ y)*∫ x, ψ x*ψ x := mul_nonneg (integral_nonneg fun _ => mul_self_nonneg _) (integral_nonneg fun _ => mul_self_nonneg _)
  unfold discrim at D; by_contra! h; /-> D : … ^ 2 - (4 * ∫ (x : ι → Space), ψ x * ψ x) * … ≤ 0;  h : (∫ (y : Space), χ y * χ y) * ∫ (x : ι → Space), ψ x * ψ x < ∑ i, ∫ (x : ι → Space), pj χ ψ i x * ψ x  ⊢ False -/ linarith [mul_pos (this.trans_lt h) (sub_pos.2 h)]
def kin (ψ : (ι → Space) → ℝ) (i : ι) (x : ι → Space) := ∑ k, fderiv ℝ ψ x (Pi.single i (ee k))^2
lemma csco {X Y : Type} [NormedAddCommGroup X] [NormedAddCommGroup Y] [ProperSpace Y] {f : X → ℝ} (h : HasCompactSupport f) (g : Y → X) (l : ∀ y, ‖y‖ ≤ ‖g y‖) : HasCompactSupport fun y => f (g y) := by
  obtain ⟨R,r⟩ := h.isCompact.isBounded.exists_norm_le
  --> R : ℝ;  r : ∀ x ∈ tsupport f, ‖x‖ ≤ R
  exact .of_support_subset_isCompact (isCompact_closedBall 0 R) fun y hy => by simpa using (l y).trans (r _ (subset_tsupport _ hy))
lemma dup (h : ContDiff ℝ 1 ψ) (x i y v) : fderiv ℝ (fun y => ψ (update x i y)) y v = fderiv ℝ ψ (update x i y) (Pi.single i v) := by
  erw [((h.differentiable one_ne_zero _).hasFDerivAt.comp y (hasFDerivAt_update x (i := i) y)).fderiv]
  --> ⊢ (fderiv ℝ ψ (update x i y) ∘SL ContinuousLinearMap.pi (Pi.single i (ContinuousLinearMap.id ℝ Space))) v = …
  rw [ContinuousLinearMap.comp_apply]; congr 1; funext j; by_cases e : j = i
  --> j : ι;  e : j = i
  --> ⊢ (ContinuousLinearMap.pi (Pi.single i (ContinuousLinearMap.id ℝ Space))) v j = Pi.single i v j
  · subst e; /-> ⊢ (ContinuousLinearMap.pi (Pi.single j (ContinuousLinearMap.id ℝ Space))) v j = Pi.single j v j -/ simp
  --> j : ι;  e : ¬j = i
  --> ⊢ (ContinuousLinearMap.pi (Pi.single i (ContinuousLinearMap.id ℝ Space))) v j = Pi.single i v j
  · simp [e]
lemma kin_up (h : ContDiff ℝ 1 ψ) (x i y) : kin ψ i (update x i y) = ‖fderiv ℝ (fun y => ψ (update x i y)) y‖^2 := by simp only [dsq, dup h, kin]
lemma BC.sq (b : BC ψ) : BC fun x => ψ x^2 := by simpa only [pow_two] using b.mul b
variable (h : ContDiff ℝ 1 ψ) (k : HasCompactSupport ψ)
include h k
lemma kin_bc (i) : BC (kin ψ i) := BC.sum _ fun _ => (BC.of ((h.continuous_fderiv one_ne_zero).clm_apply continuous_const) (k.fderiv_apply ℝ _)).sq
lemma v_bc (V : (ι → Space) → ℝ) (v : Continuous V) : BC fun x => V x*ψ x^2 := .of (v.mul (h.continuous.pow 2)) (k.mono fun x => by simp)
lemma dn_bc (i) (V : (ι → Space) → ℝ) (v : Continuous V) : BC fun x => 0.49968*kin ψ i x-V x*ψ x^2 := by simpa [sub_eq_add_neg] using ((kin_bc h k i).cmul 0.49968).add ((v_bc h k V v).cmul (-1))
lemma fermi (A : ∀ i j, i ≠ j → ∀ x, ψ (x ∘ Equiv.swap i j) = -ψ x) {V B} (v : Continuous V) (o : OB (fun u => ∫ x, den V u x) B) : 0 ≤ ∫ x, (∑ i, (0.49968*kin ψ i x-V (x i)*ψ x^2)+B*ψ x^2) := by
  obtain ⟨κ,_,χ,a,q,r⟩ := o
  --> κ : Type;  w✝ : Fintype κ;  χ : κ → Space → ℝ;  a : ∀ (a : κ), BC (χ a)
  --> q : ∑ a, ∫ (x : Space), χ a x * χ a x ≤ B
  --> r : ∀ (u : Space → ℝ), ContDiff ℝ 1 u → HasCompactSupport u → 0 ≤ (fun u => ∫ (x : Space), den V u x) u + ∑ a, (∫ (x : Space), χ a x * u x) ^ 2
  have b := BC.of h.continuous k
  --> b : BC ψ
  have d (i) := dn_bc h k i (fun x => V (x i)) fp
  --> d : ∀ (i : ι), BC fun x => 0.49968 * kin ψ i x - V (x i) * ψ x ^ 2
  have p (i c) := (pj_bc (a c) b i).mul b
  --> p : ∀ (i : ι) (c : κ), BC fun x => pj (χ c) ψ i x * ψ x
  have H (i) : 0 ≤ (∫ x, (0.49968*kin ψ i x-V (x i)*ψ x^2))+∑ c, ∫ x, pj (χ c) ψ i x*ψ x := by
    have s := BC.sum .univ (p i)
    --> s : BC fun x => ∑ i_1, pj (χ i_1) ψ i x * ψ x
    rw [← integral_finset_sum _ fun c _ => (p i c).int, ← integral_add (d i).int s.int]
    --> ⊢ 0 ≤ ∫ (a : ι → Space), 0.49968 * kin ψ i a - V (a i) * ψ a ^ 2 + ∑ i_1, pj (χ i_1) ψ i a * ψ a
    refine slice1 i ((d i).add s).int fun x => ?_
    --> x : ι → Space
    --> ⊢ 0 ≤ ∫ (y : Space), 0.49968 * kin ψ i (update x i y) - V (update x i y i) * ψ (update x i y) ^ 2 + ∑ i_1, pj (χ i_1) ψ i (update x i y) * ψ (update x i y)
    rw [integral_add ((d i).up x i).int (s.up x i).int, integral_finset_sum _ fun c _ => ((p i c).up x i).int]
    --> ⊢ 0 ≤ (∫ (a : Space), 0.49968 * kin ψ i (update x i a) - V (update x i a i) * ψ (update x i a) ^ 2) + ∑ i_1, ∫ (a : Space), pj (χ i_1) ψ i (update x i a) * ψ (update x i a)
    simp only [pj_sl, kin_up h, update_self]
    --> ⊢ 0 ≤ (∫ (a : Space), 0.49968 * ‖fderiv ℝ (fun y => ψ (update x i y)) a‖ ^ 2 - V a * ψ (update x i a) ^ 2) + ∑ x_1, (∫ (y : Space), χ x_1 y * ψ (update x i y)) ^ 2
    exact r _ (h.comp (contDiff_update 1 x i)) (csco k _ (nup x i))
  have H := Finset.sum_nonneg (s := .univ) fun i _ => H i
  --> H : 0 ≤ ∑ i, (… + …)
  rw [Finset.sum_add_distrib, Finset.sum_comm] at H
  --> H : 0 ≤ (∑ x, ∫ (x_1 : ι → Space), 0.49968 * kin ψ x x_1 - V (x_1 x) * ψ x_1 ^ 2) + ∑ y, ∑ x, ∫ (x_1 : ι → Space), pj (χ y) ψ x x_1 * ψ x_1
  have J := Finset.sum_le_sum (s := .univ) fun c _ => bessel (a c) b A
  --> J : ∑ i, ∑ i_1, ∫ (x : ι → Space), pj (χ i) ψ i_1 x * ψ x ≤ ∑ i, (∫ (y : Space), χ i y * χ i y) * ∫ (x : ι → Space), ψ x * ψ x
  rw [← Finset.sum_mul] at J
  --> J : … ≤ (∑ i, ∫ (y : Space), χ i y * χ i y) * ∫ (x : ι → Space), ψ x * ψ x
  rw [integral_add (BC.sum _ d).int (b.sq.cmul B).int, integral_finset_sum _ fun i _ => (d i).int, integral_const_mul]
  --> ⊢ 0 ≤ (∑ i, ∫ (a : ι → Space), 0.49968 * kin ψ i a - V (a i) * ψ a ^ 2) + B * ∫ (a : ι → Space), ψ a ^ 2
  have := mul_le_mul_of_nonneg_right q (integral_nonneg (μ := volume) fun x => mul_self_nonneg (ψ x))
  --> this : (∑ a, ∫ (x : Space), χ a x * χ a x) * ∫ (x : ι → Space), ψ x * ψ x ≤ B * ∫ (x : ι → Space), ψ x * ψ x
  simp only [← sq] at this J; /-> this : (∑ x, ∫ (x_1 : Space), χ x x_1 ^ 2) * ∫ (x : ι → Space), ψ x ^ 2 ≤ B * ∫ (x : ι → Space), ψ x ^ 2;  J : … ≤ (∑ x, ∫ (y : Space), χ x y ^ 2) * ∫ (x : ι → Space), ψ x ^ 2 -/ linarith
lemma fermi2 (p : ι → Prop) [DecidablePred p] (A : ∀ i j, i ≠ j → p i → p j → ∀ x, ψ (x ∘ Equiv.swap i j) = -ψ x) (n) (hn : ¬p n) (W : Space → Space → ℝ) (U : Space → ℝ) (w : Continuous fun p : Space × Space => W p.1 p.2) (u : Continuous U) (c8 : Fintype.card {i // p i} = 8) (o : ∀ P, ∃ c, OB (fun u => ∫ x, den (fun x => W P x-c) u x) (U P-8*c)) : 0 ≤ ∫ x, (∑ i with p i, (0.49968*kin ψ i x-W (x n) (x i)*ψ x^2)+U (x n)*ψ x^2) := by
  refine slices p ((BC.sum _ fun i => dn_bc h k i (fun x => W (x n) (x i)) fp).add (v_bc h k (fun x => U (x n)) fp)).int fun z => ?_
  --> z : { i // ¬p i } → Space
  --> ⊢ 0 ≤ ∫ (y : { i // p i } → Space), ∑ i with p i, (0.49968 * kin ψ i (gl p z y) - W (gl p z y n) (gl p z y i) * ψ (gl p z y) ^ 2) + U (gl p z y n) * ψ (gl p z y) ^ 2
  obtain ⟨c,o⟩ := o (z ⟨n,hn⟩)
  --> c : ℝ
  --> o : OB (fun u => ∫ (x : Space), den (fun x => W (z ⟨n, hn⟩) x - c) u x) (U (z ⟨n, hn⟩) - 8 * c)
  have g1 (y) (i : {i // p i}) : gl p z y i = y i := dif_pos i.2
  have g2 (y) : gl p z y n = z ⟨n,hn⟩ := dif_neg hn
  have d : ContDiff ℝ 1 fun y => ψ (gl p z y) := h.comp (contDiff_pi.2 fun i => by unfold gl; /-> i : ι  ⊢ ContDiff ℝ 1 fun x => if h : p i then x ⟨i, h⟩ else z ⟨i, h⟩ -/ split_ifs <;> fun_prop)
  refine (fermi d (csco k _ fun y => (pi_norm_le_iff_of_nonneg (norm_nonneg _)).2 fun i => by rw [← g1 y i]; apply norm_le_pi_norm) (fun i j e y => ?_) fp o).trans_eq ?_
  --> i j : { i // p i };  e : i ≠ j;  y : { i // p i } → Space
  --> ⊢ ψ (gl p z (y ∘ ⇑(Equiv.swap i j))) = -ψ (gl p z y)
  · rw [← A i j (Subtype.coe_ne_coe.2 e) i.2 j.2]; congr 1; funext l
    --> l : ι  ⊢ gl p z (y ∘ ⇑(Equiv.swap i j)) l = (gl p z y ∘ ⇑(Equiv.swap ↑i ↑j)) l
    obtain ⟨i,hi⟩ := i; obtain ⟨j,hj⟩ := j
    --> i : ι;  hi : p i;  j : ι;  hj : p j;  e : ⟨i, hi⟩ ≠ ⟨j, hj⟩
    --> ⊢ gl p z (y ∘ ⇑(Equiv.swap ⟨i, hi⟩ ⟨j, hj⟩)) l = (gl p z y ∘ ⇑(Equiv.swap ↑⟨i, hi⟩ ↑⟨j, hj⟩)) l
    simp only [gl, comp, Equiv.swap_apply_def, Subtype.mk.injEq]; clear * - hi hj; /-> ⊢ (if h : p l then y (if l = i then ⟨j, hj⟩ else if l = j then ⟨i, hi⟩ else ⟨l, ⋯⟩) else z ⟨l, ⋯⟩) = if h : p (if l = i then j else if l = j then i else l) then y ⟨if l = i then j else if l = j then i else l, ⋯⟩ else z ⟨if l = i then j else if l = j then i else l, ⋯⟩ -/ grind
  --> ⊢ ∫ (x : { i // p i } → Space), ∑ i, (0.49968 * kin (fun y => ψ (gl p z y)) i x - (W (z ⟨n, hn⟩) (x i) - c) * ψ (gl p z x) ^ 2) + (U (z ⟨n, hn⟩) - 8 * c) * ψ (gl p z x) ^ 2 = …
  congr 1; ext y
  --> y : { i // p i } → Space
  --> ⊢ ∑ i, (0.49968 * kin (fun y => ψ (gl p z y)) i y - (W (z ⟨n, hn⟩) (y i) - c) * ψ (gl p z y) ^ 2) + (U (z ⟨n, hn⟩) - 8 * c) * ψ (gl p z y) ^ 2 = …
  have K (i) : kin (fun y => ψ (gl p z y)) i y = kin ψ i (gl p z y) := by
    have a := kin_up d y i (y i); have b := kin_up h (gl p z y) i (gl p z y i)
    --> a : kin (fun y => ψ (gl p z y)) i (update y i (y i)) = ‖fderiv ℝ (fun y_1 => ψ (gl p z (update y i y_1))) (y i)‖ ^ 2
    --> b : kin ψ (↑i) (update (gl p z y) (↑i) (gl p z y ↑i)) = ‖fderiv ℝ (fun y_1 => ψ (update (gl p z y) (↑i) y_1)) (gl p z y ↑i)‖ ^ 2
    rw [update_eq_self] at a b; rw [a,b,g1]; congr 3; ext v; congr 1; funext l
    --> a : kin (fun y => ψ (gl p z y)) i y = ‖fderiv ℝ (fun y_1 => ψ (gl p z (update y i y_1))) (y i)‖ ^ 2
    --> b : kin ψ (↑i) (gl p z y) = ‖fderiv ℝ (fun y_1 => ψ (update (gl p z y) (↑i) y_1)) (gl p z y ↑i)‖ ^ 2
    --> v : Space;  l : ι  ⊢ gl p z (update y i v) l = update (gl p z y) (↑i) v l
    obtain ⟨i,hi⟩ := i
    --> i : ι;  hi : p i
    --> a : kin (fun y => ψ (gl p z y)) ⟨i, hi⟩ y = ‖fderiv ℝ (fun y_1 => ψ (gl p z (update y ⟨i, hi⟩ y_1))) (y ⟨i, hi⟩)‖ ^ 2
    --> b : kin ψ (↑⟨i, hi⟩) (gl p z y) = ‖fderiv ℝ (fun y_1 => ψ (update (gl p z y) (↑⟨i, hi⟩) y_1)) (gl p z y ↑⟨i, hi⟩)‖ ^ 2
    --> ⊢ gl p z (update y ⟨i, hi⟩ v) l = update (gl p z y) (↑⟨i, hi⟩) v l
    simp only [gl, update_apply, Subtype.mk.injEq]; clear * - hi; /-> ⊢ (if h : p l then if l = i then v else y ⟨l, ⋯⟩ else z ⟨l, ⋯⟩) = if l = i then v else if h : p l then y ⟨l, h⟩ else z ⟨l, h⟩ -/ grind
  rw [Finset.sum_subtype (p := p) (F := inferInstance) (Finset.univ.filter p) (by simp)]
  --> ⊢ … = ∑ a, (0.49968 * kin ψ (↑a) (gl p z y) - W (gl p z y n) (gl p z y ↑a) * ψ (gl p z y) ^ 2) + U (gl p z y n) * ψ (gl p z y) ^ 2
  simp only [K,g1,g2,sub_mul,Finset.sum_sub_distrib,Finset.sum_const,Finset.card_univ,c8]; /-> ⊢ ∑ x, 0.49968 * kin ψ (↑x) (gl p z y) - (∑ x, W (z ⟨n, hn⟩) (y x) * ψ (gl p z y) ^ 2 - 8 • (c * ψ (gl p z y) ^ 2)) + (U (z ⟨n, hn⟩) * ψ (gl p z y) ^ 2 - 8 * c * ψ (gl p z y) ^ 2) = ∑ x, 0.49968 * kin ψ (↑x) (gl p z y) - ∑ x, W (z ⟨n, hn⟩) (y x) * ψ (gl p z y) ^ 2 + U (z ⟨n, hn⟩) * ψ (gl p z y) ^ 2 -/ ring
end
lemma hardy3 (u : Space → ℝ) (h : ContDiff ℝ 1 u) (k : HasCompactSupport u) (c : Space) (η : ℝ) (p : 0 < η) : ∫ x, 1/(4*(dist x c^2+η))*u x^2 ≤ ∫ x, ‖fderiv ℝ u x‖^2 := by
  let f (j : Fin 3) (x : Space) := (x j-c j)*(‖x-c‖^2+η)⁻¹*u x*u x
  have d (j) : ContDiff ℝ 1 (f j) := ((ContDiff.mul fp ((((contDiff_id.sub contDiff_const).norm_sq ℝ).add contDiff_const).inv fun x => by positivity)).mul h).mul h
  have s (j) : HasCompactSupport (f j) := k.mul_left
  have I (j) : Integrable fun x => fderiv ℝ (f j) x (ee j) := (BC.of (((d j).continuous_fderiv one_ne_zero).clm_apply continuous_const) ((s j).fderiv_apply ℝ _)).int
  have Z (j) : ∫ x, fderiv ℝ (f j) x (ee j) = 0 := by
    simpa using integral_mul_fderiv_eq_neg_fderiv_mul_of_integrable (μ := volume) (f := fun _ => (1:ℝ)) (g := f j) (v := ee j) (by simp) (by simpa using I j) (by simpa using (BC.of (d j).continuous (s j)).int) (by simp) (fun x _ => (d j).differentiable one_ne_zero x)
  have D (j x) : fderiv ℝ (f j) x (ee j) = (‖x-c‖^2+η)⁻¹*u x^2-2*((x j-c j)*(‖x-c‖^2+η)⁻¹*u x)^2+2*((x j-c j)*(‖x-c‖^2+η)⁻¹*u x)*fderiv ℝ u x (ee j) := by
    have U := (h.differentiable one_ne_zero x).hasFDerivAt
    --> U : HasFDerivAt u (fderiv ℝ u x) x
    have : HasFDerivAt (f j) _ x := (((((EuclideanSpace.proj j : Space →L[ℝ] ℝ).hasFDerivAt).sub_const (c j)).mul ((hasDerivAt_inv (by positivity)).comp_hasFDerivAt x (((hasFDerivAt_id x).sub_const c).norm_sq.add_const η))).mul U).mul U
    rw [this.fderiv]; simp [ee, EuclideanSpace.inner_single_right, ← inv_pow]; ring
  have J : Integrable fun x => ‖fderiv ℝ u x‖^2 := (BC.of (f := fun x => ‖fderiv ℝ u x‖^2) ((h.continuous_fderiv one_ne_zero).norm.pow 2) ((k.fderiv ℝ).mono fun x => by simp)).int
  have K := (integrable_finset_sum .univ fun j _ => I j).const_mul (1/2)
  --> K : Integrable (fun x => 1 / 2 * ∑ i, (fderiv ℝ (f i) x) (ee i)) volume
  refine (integral_mono_of_nonneg (.of_forall fun x => by positivity) (J.add K) (.of_forall fun x => ?_)).trans_eq ?_
  --> x : Space  ⊢ … ≤ ((fun x => ‖fderiv ℝ u x‖ ^ 2) + fun x => 1 / 2 * ∑ i, (fderiv ℝ (f i) x) (ee i)) x
  · simp only [Pi.add_apply, D, dsq, Fin.sum_univ_three, dist_eq_norm, one_div, mul_inv]
    have e : (‖x-c‖^2+η)⁻¹*‖x-c‖^2 ≤ 1 := inv_mul_le_one_of_le₀ (by linarith) (by positivity)
    have w0 : 0 ≤ (‖x-c‖^2+η)⁻¹*u x^2 := by positivity
    generalize (‖x-c‖^2+η)⁻¹ = w at *
    --> w : ℝ;  e : w * ‖x - c‖ ^ 2 ≤ 1;  w0 : 0 ≤ w * u x ^ 2  ⊢ (long)
    simp only [nsq, PiLp.sub_apply] at e
    --> e : w * ((x.ofLp 0 - c.ofLp 0) ^ 2 + (x.ofLp 1 - c.ofLp 1) ^ 2 + (x.ofLp 2 - c.ofLp 2) ^ 2) ≤ 1
    --> ⊢ (long)
    have q (j) := sq_nonneg (fderiv ℝ u x (ee j)+(x j-c j)*w*u x/2)
    --> q : ∀ (j : Fin 3), 0 ≤ ((fderiv ℝ u x) (ee j) + (x.ofLp j - c.ofLp j) * w * u x / 2) ^ 2  ⊢ (long)
    linarith only [q 0, q 1, q 2, mul_le_mul_of_nonneg_left e w0]
  --> ⊢ ∫ (a : Space), ((fun x => ‖fderiv ℝ u x‖ ^ 2) + fun x => 1 / 2 * ∑ i, (fderiv ℝ (f i) x) (ee i)) a = ∫ (x : Space), ‖fderiv ℝ u x‖ ^ 2
  · rw [integral_add' J K, integral_const_mul, integral_finset_sum _ fun j _ => I j]; /-> ⊢ (∫ (a : Space), ‖fderiv ℝ u a‖ ^ 2) + 1 / 2 * ∑ i, ∫ (a : Space), (fderiv ℝ (f i) a) (ee i) = ∫ (x : Space), ‖fderiv ℝ u x‖ ^ 2 -/ simp [Z]
def hh (r : ℝ) := 1/(4*r^2)
section
variable {ι : Type} [Fintype ι] [DecidableEq ι] {ψ : (ι → Space) → ℝ}
lemma ae1 (i : ι) (c : Space) : ∀ᵐ x : ι → Space, x i ≠ c := Measure.ae_eval_ne (fun _ : ι => (volume : Measure Space)) i c
lemma ae2 (i j : ι) (e : i ≠ j) : ∀ᵐ x : ι → Space, x i ≠ x j := by
  rw [ae_iff]; simp only [not_not]
  --> ⊢ volume {a | a i = a j} = 0
  refine Measure.addHaar_submodule volume (LinearMap.eqLocus (LinearMap.proj i : (ι → Space) →ₗ[ℝ] Space) (LinearMap.proj j)) fun h => ?_
  --> h : (LinearMap.proj i).eqLocus (LinearMap.proj j) = ⊤  ⊢ False
  have := Submodule.eq_top_iff'.1 h (Pi.single i (ee 0))
  --> this : Pi.single i (ee 0) ∈ (LinearMap.proj i).eqLocus (LinearMap.proj j)
  simp [e.symm, ee] at this
lemma hardy (h : ContDiff ℝ 1 ψ) (k : HasCompactSupport ψ) (i) (c : (ι → Space) → Space) (cc : Continuous c) (u : ∀ x y, c (update x i y) = c x) (a : ∀ᵐ x : ι → Space, x i ≠ c x) : Integrable (fun x => ψ x^2/dist (x i) (c x)) ∧ Integrable (fun x => kin ψ i x-hh (dist (x i) (c x))*ψ x^2) ∧ 0 ≤ ∫ x, (kin ψ i x-hh (dist (x i) (c x))*ψ x^2) := by
  let f (n : ℕ) (x : ι → Space) := 1/(4*(dist (x i) (c x)^2+1/(n+1)))*ψ x^2
  have b (n) : BC (f n) := v_bc h k _ (by fun_prop (disch := intros; /-> n : ℕ;  x✝ : ι → Space  ⊢ 4 * (dist (x✝ i) (c x✝) ^ 2 + 1 / (↑n + 1)) ≠ 0 -/ positivity))
  have l (n) : ∫ x, f n x ≤ ∫ x, kin ψ i x := slice2 i (b n) (kin_bc h k i) fun x => by
    --> n : ℕ;  x : ι → Space  ⊢ ∫ (y : Space), f n (update x i y) ≤ ∫ (y : Space), kin ψ i (update x i y)
    simp only [f, u, update_self, kin_up h]; /-> ⊢ ∫ (y : Space), 1 / (4 * (dist y (c x) ^ 2 + 1 / (↑n + 1))) * ψ (update x i y) ^ 2 ≤ ∫ (y : Space), ‖fderiv ℝ (fun y => ψ (update x i y)) y‖ ^ 2 -/ exact hardy3 _ (h.comp (contDiff_update 1 x i)) (csco k _ (nup x i)) _ _ (by positivity)
  have c0 := h.continuous
  --> c0 : Continuous ψ
  have m : AEStronglyMeasurable fun x => hh (dist (x i) (c x))*ψ x^2 := Measurable.aestronglyMeasurable (by unfold hh; /-> ⊢ Measurable fun x => 1 / (4 * dist (x i) (c x) ^ 2) * ψ x ^ 2 -/ fun_prop)
  have n : 0 ≤ᵐ[volume] fun x => hh (dist (x i) (c x))*ψ x^2 := .of_forall fun x => by unfold hh; /-> x : ι → Space  ⊢ 0 x ≤ (fun x => 1 / (4 * dist (x i) (c x) ^ 2) * ψ x ^ 2) x -/ positivity
  have L : ∫⁻ x, .ofReal (hh (dist (x i) (c x))*ψ x^2) ≤ .ofReal (∫ x, kin ψ i x) := by
    refine (lintegral_congr_ae (a.mono fun x hx => ?_)).trans_le ((lintegral_liminf_le (u := Filter.atTop) fun n => (b n).m.ennreal_ofReal).trans (Filter.liminf_le_of_frequently_le' (.of_forall fun n => ?_)))
    --> x : ι → Space;  hx : x i ≠ c x  ⊢ … = Filter.liminf (fun i => ENNReal.ofReal (f i x)) Filter.atTop
    · refine (ENNReal.tendsto_ofReal ((tendsto_const_nhds.div (Filter.Tendsto.const_mul 4 ?_) (by simpa using hx)).mul_const _)).liminf_eq.symm
      --> ⊢ Filter.Tendsto (fun i_1 => dist (x i) (c x) ^ 2 + 1 / (↑i_1 + 1)) Filter.atTop (nhds (dist (x i) (c x) ^ 2))
      simpa using tendsto_one_div_add_atTop_nhds_zero_nat.const_add (dist (x i) (c x)^2)
    --> n : ℕ  ⊢ ∫⁻ (a : ι → Space), ENNReal.ofReal (f n a) ≤ ENNReal.ofReal (∫ (x : ι → Space), kin ψ i x)
    · rw [← ofReal_integral_eq_lintegral_ofReal (b n).int (.of_forall fun x => by positivity)]; /-> ⊢ ENNReal.ofReal (∫ (x : ι → Space), f n x) ≤ ENNReal.ofReal (∫ (x : ι → Space), kin ψ i x) -/ exact ENNReal.ofReal_le_ofReal (l n)
  have I : Integrable (fun x => hh (dist (x i) (c x))*ψ x^2) := ⟨m, (hasFiniteIntegral_iff_ofReal n).2 (L.trans_lt ENNReal.ofReal_lt_top)⟩
  refine ⟨(I.add (BC.of c0 k).sq.int).mono' (Measurable.aestronglyMeasurable fp) (.of_forall fun x => ?_), (kin_bc h k i).int.sub I, ?_⟩
  --> x : ι → Space
  --> ⊢ ‖ψ x ^ 2 / dist (x i) (c x)‖ ≤ ((fun x => hh (dist (x i) (c x)) * ψ x ^ 2) + fun x => ψ x ^ 2) x
  · rw [norm_of_nonneg (by positivity)]; simp only [Pi.add_apply, hh]; /-> ⊢ ψ x ^ 2 / dist (x i) (c x) ≤ 1 / (4 * dist (x i) (c x) ^ 2) * ψ x ^ 2 + ψ x ^ 2 -/ linear_combination sq_nonneg (ψ x/dist (x i) (c x)/2-ψ x)
  --> ⊢ 0 ≤ ∫ (x : ι → Space), kin ψ i x - hh (dist (x i) (c x)) * ψ x ^ 2
  rw [integral_sub (kin_bc h k i).int I, sub_nonneg, integral_eq_lintegral_of_nonneg_ae n m]
  --> ⊢ (∫⁻ (a : ι → Space), ENNReal.ofReal (hh (dist (a i) (c a)) * ψ a ^ 2)).toReal ≤ ∫ (a : ι → Space), kin ψ i a
  exact ENNReal.toReal_le_of_le_ofReal (integral_nonneg fun x => by unfold kin; positivity) L
end
def nA : Space := !₂[0.004, 0, 2.831]
def nB : Space := !₂[-0.004, 0, -2.763]
lemma dAB : 5.594 ≤ dist nA nB := by
  refine le_of_sq_le_sq ?_ dist_nonneg
  --> ⊢ 5.594 ^ 2 ≤ dist nA nB ^ 2
  rw [dist_eq_norm, nsq]; simp [nA,nB]; /-> ⊢ 5.594 ^ 2 ≤ (4e-3 + 4e-3) ^ 2 + (2.831 + 2.763) ^ 2 -/ norm_num
lemma pot_eq (x) : particles.potential x = (∑ i : Fin 22, ∑ j : Fin 22, chg i*chg j/dist (x i) (x j))/2+∑ i : Fin 22, chg i*5/dist (x i) nA+∑ i : Fin 22, chg i*5/dist (x i) nB+25/dist nA nB := by
  have s (f : Fin 22 → Fin 22 → ℝ) (a : ∀ i j, f i j = f j i) (b : ∀ i, f i i = 0) : (∑ i, ∑ j, f i j)/2 = ∑ i, ∑ j ∈ Finset.Iio i, f i j := by
    have this (i j : Fin 22) : f i j = (if j < i then f i j else 0)+(if i < j then f j i else 0) := by have := a i j; have := b i; /-> this✝ : f i j = f j i;  this : f i i = 0 -/ grind
    conv_lhs => enter [1,2,i,2,j]; rw [this]
    --> ⊢ (∑ i, ∑ j, ((if j < i then f i j else 0) + if i < j then f j i else 0)) / 2 = ∑ i, ∑ j < i, f i j
    simp only [Finset.sum_add_distrib]
    --> ⊢ ((∑ x, ∑ x_1, if x_1 < x then f x x_1 else 0) + ∑ x, ∑ x_1, if x < x_1 then f x_1 x else 0) / 2 = ∑ i, ∑ j < i, f i j
    rw [Finset.sum_comm (f := fun i j => if i < j then f j i else 0), add_self_div_two]
    --> ⊢ (∑ x, ∑ x_1, if x_1 < x then f x x_1 else 0) = ∑ i, ∑ j < i, f i j
    simp only [← Finset.sum_filter, Finset.filter_gt_eq_Iio]
  rw [s _ (fun i j => by rw [mul_comm, dist_comm]) (by simp)]
  --> ⊢ particles.potential x = ∑ i, ∑ j < i, chg ↑i * chg ↑j / dist (x i) (x j) + ∑ i, chg ↑i * 5 / dist (x i) nA + ∑ i, chg ↑i * 5 / dist (x i) nB + 25 / dist nA nB
  have : particles.potential = (moving 22 0 (fun i => chg i) 0 [] [(5,nA),(5,nB)]).potential := by
    have g (m l) (c d : Fin 22 → ℝ) (h : c = d) : (moving 22 m c l [] nuclei).potential = (moving 22 0 d 0 [] [(5,nA),(5,nB)]).potential := by subst h; /-> ⊢ (moving 22 m c l [] nuclei).potential = (moving 22 0 c 0 [] [(5, nA), (5, nB)]).potential -/ rfl
    apply g; ext i; /-> i : Fin (Nat.succ 21)  ⊢ ![-1, -1, -1, -1, -1, -1, -1, -1, -1, -1, -1, -1, -1, -1, -1, -1, 1, 1, 1, 1, 1, 1] i = chg ↑i -/ fin_cases i <;> simp [chg]
  rw [this]; simp [moving, nuclearRepulsion, Finset.sum_add_distrib, dist_eq_norm]; /-> ⊢ ∑ x_1, ∑ x_2 < x_1, chg ↑x_1 * chg ↑x_2 / ‖x x_1 - x x_2‖ + (∑ x_1, chg ↑x_1 * 5 / ‖x x_1 - nA‖ + ∑ x_1, chg ↑x_1 * 5 / ‖x x_1 - nB‖) + 5 * 5 / ‖nA - nB‖ = ∑ x_1, ∑ x_2 < x_1, chg ↑x_1 * chg ↑x_2 / ‖x x_1 - x x_2‖ + ∑ x_1, chg ↑x_1 * 5 / ‖x x_1 - nA‖ + ∑ x_1, chg ↑x_1 * 5 / ‖x x_1 - nB‖ + 25 / ‖nA - nB‖ -/ ring
lemma mass_eq (i : Fin 22) : particles.mass i = mas i := by fin_cases i <;> simp [particles, moving, mas]
lemma all_eq (ψ) : particles.Allowed ψ ↔ ∀ i j : Fin 22, i ≠ j → lab i = lab j → ∀ x, ψ (x ∘ Equiv.swap i j) = -ψ x := by
  have g (m c l) (h : ∀ i : Fin 22, l i = lab i) : (moving 22 m c l [] nuclei).Allowed ψ ↔ ∀ i j : Fin 22, i ≠ j → lab i = lab j → ∀ x, ψ (x ∘ Equiv.swap i j) = -ψ x := by simp [moving, h]
  apply g; intro i; /-> i : Fin 22  ⊢ ![0, 0, 0, 0, 0, 0, 0, 0, 1, 1, 1, 1, 1, 1, 1, 1, 2, 2, 2, 3, 3, 3] i = lab ↑i -/ fin_cases i <;> rfl
lemma kin_eq (ψ x) : kinetic particles.mass ψ x = ∑ i : Fin 22, kin ψ i x/(2*mas i) := by simp only [kinetic, mass_eq, kin, ee, Finset.sum_div]
lemma ww_b {t r : ℝ} (h : 0 < t) (p : 0 < r) : ww t r ≤ 1/r-sm t r ∧ 1/r-sm t r-0.00002*hh r ≤ ww t r := by
  refine ⟨by rw [ww1 h p]; exact sub_le_sub_left (ss_anti h p (le_max_right ..)) _, ?_⟩
  --> ⊢ 1 / r - sm t r - 2e-5 * hh r ≤ ww t r
  rcases le_total 0.00002 r with l|l
  --> l : 2e-5 ≤ r
  · rw [ww1 h p, sm, max_eq_right l, hh]; /-> ⊢ 1 / r - ss t r - 2e-5 * (1 / (4 * r ^ 2)) ≤ 1 / r - ss t r -/ exact sub_le_self _ (by positivity)
  --> l : r ≤ 2e-5
  have a : ww t 0.00002 ≤ ww t r := by
    refine mul_le_mul_of_nonneg_left (intervalIntegral.integral_mono_on h.le (by unfold ov; ii) (by unfold ov; ii) fun s hs => ?_) (by norm_num)
    --> s : ℝ;  hs : s ∈ Icc 0 t  ⊢ ov (2e-5 * s) ≤ ov (r * s)
    have u := mul_nonneg p.le hs.1; have v := mul_le_mul_of_nonneg_right l hs.1
    --> u : 0 ≤ r * s;  v : r * s ≤ 2e-5 * s
    generalize r*s = a at *; generalize 0.00002*s = b at *
    --> a : ℝ;  u : 0 ≤ a;  b : ℝ;  v : a ≤ b  ⊢ ov b ≤ ov a
    unfold ov; rcases le_total 1 b with m|m
    --> m : 1 ≤ b  ⊢ max 0 (1 - b) ^ 2 * (1 + b / 2) ≤ max 0 (1 - a) ^ 2 * (1 + a / 2)
    · rw [max_eq_left (by linarith)]; simp; /-> ⊢ 0 ≤ max 0 (1 - a) ^ 2 * (1 + a / 2) -/ positivity
    --> m : b ≤ 1  ⊢ max 0 (1 - b) ^ 2 * (1 + b / 2) ≤ max 0 (1 - a) ^ 2 * (1 + a / 2)
    · rw [max_eq_right (by linarith), max_eq_right (by linarith)]
      --> ⊢ (1 - b) ^ 2 * (1 + b / 2) ≤ (1 - a) ^ 2 * (1 + a / 2)
      linarith [mul_nonneg (sub_nonneg.2 v) (show 0 ≤ 3-a*a-a*b-b*b by nlinarith)]
  rw [ww1 h (by norm_num)] at a
  --> a : 1 / 2e-5 - ss t 2e-5 ≤ ww t r
  rw [sm, max_eq_left l, hh]; /-> ⊢ 1 / r - ss t 2e-5 - 2e-5 * (1 / (4 * r ^ 2)) ≤ ww t r -/ linear_combination a+(1/200000)*sq_nonneg (1/r-100000)
def El : Finset (Fin 22) := {i : Fin 22 | i.1 < 16}
def Pr : Finset (Fin 22) := {i : Fin 22 | ¬i.1 < 16}
def CC := 16*tt 0+16/3*(tt 1+2*tt 2+3*tt 3+4*tt 4+5*tt 5)
lemma pot_ge (F : Facts) (x : Fin 22 → Space) (a : ∀ i, x i ≠ nA) (b : ∀ i, x i ≠ nB) (c : ∀ i j, i ≠ j → x i ≠ x j) : ∑ j ∈ Pr, (pc (dist (x j) nA)+pc (dist (x j) nB)) ≤ particles.potential x+CC+∑ i ∈ El, (pc (dist (x i) nA)+pc (dist (x i) nB)+0.0001*(hh (dist (x i) nA)+hh (dist (x i) nB))+∑ j ∈ Pr, (sm (tt 0) (dist (x i) (x j))+0.00002*hh (dist (x i) (x j)))) := by
  have tp (j : Fin 5) := (F.1 (j+1) (by omega)).1
  --> tp : ∀ (j : Fin 5), 0 < tt (↑j + 1)
  have m1 (i j) (h : i < j) (k : j < 6) : min (tt i) (tt j) = tt j := min_eq_right (F.2.1 j k i h)
  have m2 (i j) (h : i < j) (k : j < 6) : min (tt j) (tt i) = tt j := min_eq_left (F.2.1 j k i h)
  have H := fdl (ι := Fin 22 ⊕ Fin 5 ⊕ Fin 5) (Sum.elim (fun i => if i.1 < 16 then 1 else -1) fun _ => -1) (Sum.elim x (Sum.elim (fun _ => nA) fun _ => nB)) (Sum.elim (fun _ => tt 0) (Sum.elim (fun j => tt (j+1)) fun j => tt (j+1))) (by simp [tp, t0 F])
  have q (i : ℕ) : ((if i < 16 then 1 else -1 : ℤ):ℝ) = -chg i := by unfold chg; /-> ⊢ ↑(if i < 16 then 1 else -1) = -if i < 16 then -1 else 1 -/ split_ifs <;> simp
  simp only [Fintype.sum_sum_type, Sum.elim_inl, Sum.elim_inr, q, Int.cast_neg, Int.cast_one, neg_mul_neg, one_mul, mul_one, min_self, fun j : Fin 5 => m1 0 (j+1) (by omega) (by omega), fun j : Fin 5 => m2 0 (j+1) (by omega) (by omega), Finset.sum_add_distrib, dist_self, ww0, dist_comm nA (x _), dist_comm nB (x _), dist_comm nB nA, Finset.sum_comm (γ := Fin 5) (α := Fin 22)] at H
  have N (A) (a : ∀ i, x i ≠ A) : ∑ i : Fin 22, ∑ j : Fin 5, chg i*ww (tt (j+1)) (dist (x i) A) ≤ ∑ i : Fin 22, (chg i*5/dist (x i) A+if i.1 < 16 then pc (dist (x i) A)+0.0001*hh (dist (x i) A) else -pc (dist (x i) A)) := Finset.sum_le_sum fun i _ => by
    --> A : Space;  a : ∀ (i : Fin 22), x i ≠ A;  i : Fin 22;  x✝ : i ∈ Finset.univ
    --> ⊢ ∑ j, chg ↑i * ww (tt (↑j + 1)) (dist (x i) A) ≤ chg ↑i * 5 / dist (x i) A + if ↑i < 16 then pc (dist (x i) A) + 1e-4 * hh (dist (x i) A) else -pc (dist (x i) A)
    have w (j) := ww_b (tp j) (dist_pos.2 (a i))
    --> w : ∀ (j : Fin 5), ww (tt (↑j + 1)) (dist (x i) A) ≤ 1 / dist (x i) A - sm (tt (↑j + 1)) (dist (x i) A) ∧ 1 / dist (x i) A - sm (tt (↑j + 1)) (dist (x i) A) - 2e-5 * hh (dist (x i) A) ≤ ww (tt (↑j + 1)) (dist (x i) A)
    simp only [pc_eq, Finset.sum_range, Fin.sum_univ_five, chg, div_eq_mul_inv] at w ⊢
    --> w : ∀ (j : Fin 5), ww (tt (↑j + 1)) (dist (x i) A) ≤ 1 * (dist (x i) A)⁻¹ - sm (tt (↑j + 1)) (dist (x i) A) ∧ 1 * (dist (x i) A)⁻¹ - sm (tt (↑j + 1)) (dist (x i) A) - 2e-5 * hh (dist (x i) A) ≤ ww (tt (↑j + 1)) (dist (x i) A)
    --> ⊢ (long)
    split_ifs <;> linarith only [w 0,w 1,w 2,w 3,w 4]
  let E (i j : Fin 22) := if i.1 < 16 then if ¬j.1 < 16 then sm (tt 0) (dist (x i) (x j))+0.00002*hh (dist (x i) (x j)) else 0 else 0
  have P : ∑ i : Fin 22, ∑ j : Fin 22, chg i*chg j*ww (tt 0) (dist (x i) (x j)) ≤ ∑ i : Fin 22, ∑ j : Fin 22, (chg i*chg j/dist (x i) (x j)+(if i = j then 8/3*tt 0 else 0)+E i j+E j i) := Finset.sum_le_sum fun i _ => Finset.sum_le_sum fun j _ => by
    --> i : Fin 22;  x✝¹ : i ∈ Finset.univ;  j : Fin 22;  x✝ : j ∈ Finset.univ
    --> ⊢ chg ↑i * chg ↑j * ww (tt 0) (dist (x i) (x j)) ≤ (chg ↑i * chg ↑j / dist (x i) (x j) + if i = j then 8 / 3 * tt 0 else 0) + E i j + E j i
    by_cases e : i = j
    --> e : i = j
    · simp only [e,E,chg]; split_ifs <;> simp [ww0]
    --> e : ¬i = j
    have w := ww_b (t0 F) (dist_pos.2 (c i j e))
    --> w : ww (tt 0) (dist (x i) (x j)) ≤ 1 / dist (x i) (x j) - sm (tt 0) (dist (x i) (x j)) ∧ 1 / dist (x i) (x j) - sm (tt 0) (dist (x i) (x j)) - 2e-5 * hh (dist (x i) (x j)) ≤ ww (tt 0) (dist (x i) (x j))
    simp only [E,chg,if_neg e,dist_comm (x j),div_eq_mul_inv] at w ⊢
    --> w : ww (tt 0) (dist (x i) (x j)) ≤ 1 * (dist (x i) (x j))⁻¹ - sm (tt 0) (dist (x i) (x j)) ∧ 1 * (dist (x i) (x j))⁻¹ - sm (tt 0) (dist (x i) (x j)) - 2e-5 * hh (dist (x i) (x j)) ≤ ww (tt 0) (dist (x i) (x j))
    --> ⊢ ((if ↑i < 16 then -1 else 1) * if ↑j < 16 then -1 else 1) * ww (tt 0) (dist (x i) (x j)) ≤ (((if ↑i < 16 then -1 else 1) * if ↑j < 16 then -1 else 1) * (dist (x i) (x j))⁻¹ + 0 + if ↑i < 16 then if ¬↑j < 16 then sm (tt 0) (dist (x i) (x j)) + 2e-5 * hh (dist (x i) (x j)) else 0 else 0) + if ↑j < 16 then if ¬↑i < 16 then sm (tt 0) (dist (x i) (x j)) + 2e-5 * hh (dist (x i) (x j)) else 0 else 0
    split_ifs <;> linarith only [w, sm_nn (t0 F) (dist (x i) (x j))]
  have e : ∑ i, ∑ j, E i j = ∑ i ∈ El, ∑ j ∈ Pr, (sm (tt 0) (dist (x i) (x j))+0.00002*hh (dist (x i) (x j))) := by simp only [E,El,Pr,Finset.sum_filter,Finset.sum_ite_irrel,Finset.sum_const_zero]
  simp only [Finset.sum_add_distrib, Fintype.sum_ite_eq, Finset.sum_const, Finset.card_fin, nsmul_eq_mul, Nat.cast_ofNat] at P
  --> P : … ≤ ∑ x_1, ∑ x_2, chg ↑x_1 * chg ↑x_2 / dist (x x_1) (x x_2) + 22 * (8 / 3 * tt 0) + ∑ x, ∑ x_1, E x x_1 + ∑ x, ∑ x_1, E x_1 x
  rw [Finset.sum_comm (f := fun i j => E j i), e] at P
  --> P : … ≤ … + ∑ i ∈ El, ∑ j ∈ Pr, (sm (tt 0) (dist (x i) (x j)) + 2e-5 * hh (dist (x i) (x j))) + ∑ i ∈ El, ∑ j ∈ Pr, (sm (tt 0) (dist (x i) (x j)) + 2e-5 * hh (dist (x i) (x j)))
  have R : ∑ i : Fin 5, ∑ j : Fin 5, ww (min (tt (i+1)) (tt (j+1))) (dist nA nB) ≤ 25/dist nA nB := (Finset.sum_le_sum fun i _ => Finset.sum_le_sum fun j _ => (ww_b (lt_min (tp i) (tp j)) (by linarith only [dAB])).1.trans (sub_le_self _ (sm_nn (lt_min (tp i) (tp j)) _))).trans_eq (by simp; /-> ⊢ 5 * (5 * (dist nA nB)⁻¹) = 25 / dist nA nB -/ ring)
  have S : ∑ i : Fin 22, -chg i*(8/3*tt 0)+2*∑ j : Fin 5, -1*(8/3*tt (j+1))-2*∑ i : Fin 5, ∑ j : Fin 5, 8/3*min (tt (i+1)) (tt (j+1)) = 22*(8/3*tt 0)-2*CC := by
    simp [Fin.sum_univ_succ, chg, m1, m2, CC]; ring
  have u := N _ a; have v := N _ b
  --> u : ∑ i, ∑ j, chg ↑i * ww (tt (↑j + 1)) (dist (x i) nA) ≤ ∑ i, (chg ↑i * 5 / dist (x i) nA + if ↑i < 16 then pc (dist (x i) nA) + 1e-4 * hh (dist (x i) nA) else -pc (dist (x i) nA))
  --> v : ∑ i, ∑ j, chg ↑i * ww (tt (↑j + 1)) (dist (x i) nB) ≤ ∑ i, (chg ↑i * 5 / dist (x i) nB + if ↑i < 16 then pc (dist (x i) nB) + 1e-4 * hh (dist (x i) nB) else -pc (dist (x i) nB))
  simp only [pot_eq, El, Pr, Finset.sum_add_distrib, Finset.sum_ite, Finset.sum_neg_distrib, ← Finset.mul_sum] at u v P H S ⊢
  --> u : ∑ x_1, chg ↑x_1 * ∑ i, ww (tt (↑i + 1)) (dist (x x_1) nA) ≤ ∑ x_1, chg ↑x_1 * 5 / dist (x x_1) nA + (∑ x_1 with ↑x_1 < 16, pc (dist (x x_1) nA) + 1e-4 * ∑ i with ↑i < 16, hh (dist (x i) nA) + -∑ x_1 with ¬↑x_1 < 16, pc (dist (x x_1) nA))
  --> v : ∑ x_1, chg ↑x_1 * ∑ i, ww (tt (↑i + 1)) (dist (x x_1) nB) ≤ ∑ x_1, chg ↑x_1 * 5 / dist (x x_1) nB + (∑ x_1 with ↑x_1 < 16, pc (dist (x x_1) nB) + 1e-4 * ∑ i with ↑i < 16, hh (dist (x i) nB) + -∑ x_1 with ¬↑x_1 < 16, pc (dist (x x_1) nB))
  --> P : … ≤ … + (∑ x_1 with ↑x_1 < 16, ∑ x_2 with ¬↑x_2 < 16, sm (tt 0) (dist (x x_1) (x x_2)) + 2e-5 * ∑ i with ↑i < 16, ∑ i_1 with ¬↑i_1 < 16, hh (dist (x i) (x i_1))) + (∑ x_1 with ↑x_1 < 16, ∑ x_2 with ¬↑x_2 < 16, sm (tt 0) (dist (x x_1) (x x_2)) + 2e-5 * ∑ i with ↑i < 16, ∑ i_1 with ¬↑i_1 < 16, hh (dist (x i) (x i_1)))
  --> S : ∑ i, -chg ↑i * (8 / 3 * tt 0) + 2 * (-1 * (8 / 3 * ∑ i, tt (↑i + 1))) - 2 * (8 / 3 * ∑ i, ∑ i_1, min (tt (↑i + 1)) (tt (↑i_1 + 1))) = 22 * (8 / 3 * tt 0) - 2 * CC
  --> ⊢ (long)
  linarith only [u,v,P,H,S,R]
def NN (f : (Fin 22 → Space) → ℝ) := Integrable f ∧ 0 ≤ ∫ x, f x
lemma NN.add {f g} (a : NN f) (b : NN g) : NN fun x => f x+g x := ⟨a.1.add b.1, by rw [integral_add a.1 b.1]; exact add_nonneg a.2 b.2⟩
lemma NN.mul {f} (a : NN f) (c : ℝ) (h : 0 ≤ c := by norm_num) : NN fun x => c*f x := ⟨a.1.const_mul c, by rw [integral_const_mul]; /-> ⊢ 0 ≤ c * ∫ (a : Fin 22 → Space), f a -/ exact mul_nonneg h a.2⟩
lemma NN.sum (s : Finset (Fin 22)) {f : Fin 22 → _} (a : ∀ i ∈ s, NN (f i)) : NN fun x => ∑ i ∈ s, f i x := ⟨integrable_finset_sum _ fun i h => (a i h).1, by rw [integral_finset_sum _ fun i h => (a i h).1]; /-> ⊢ 0 ≤ ∑ i ∈ s, ∫ (a : Fin 22 → Space), f i a -/ exact Finset.sum_nonneg fun i h => (a i h).2⟩
lemma lowerB (F : Facts) (ψ) (s : particles.IsState ψ) : -(2*EE 0+CC) ≤ particles.energy ψ := by
  obtain ⟨h,k,A,n⟩ := s
  --> h : ContDiff ℝ (↑⊤) ψ;  k : HasCompactSupport ψ;  A : particles.Allowed ψ
  --> n : ∫ (x : Fin 22 → Space), ψ x ^ 2 = 1
  replace h : ContDiff ℝ 1 ψ := h.of_le (by simp)
  rw [all_eq] at A
  --> A : ∀ (i j : Fin 22), i ≠ j → lab ↑i = lab ↑j → ∀ (x : Fin 22 → Space), ψ (x ∘ ⇑(Equiv.swap i j)) = -ψ x
  have h1 (i c) := hardy h k i (fun _ => c) fp (by simp) (ae1 i c)
  --> h1 : ∀ (i : Fin 22) (c : Space), Integrable (fun x => ψ x ^ 2 / dist (x i) c) volume ∧ Integrable (fun x => kin ψ i x - hh (dist (x i) c) * ψ x ^ 2) volume ∧ 0 ≤ ∫ (x : Fin 22 → Space), kin ψ i x - hh (dist (x i) c) * ψ x ^ 2
  have h2 (i j) (e : i ≠ j) := hardy h k i (fun x => x j) fp (by simp [e.symm]) (ae2 i j e)
  --> h2 : ∀ (i j : Fin 22), i ≠ j → Integrable (fun x => ψ x ^ 2 / dist (x i) (x j)) volume ∧ Integrable (fun x => kin ψ i x - hh (dist (x i) (x j)) * ψ x ^ 2) volume ∧ 0 ≤ ∫ (x : Fin 22 → Space), kin ψ i x - hh (dist (x i) (x j)) * ψ x ^ 2
  have I : Integrable fun x => kinetic particles.mass ψ x+particles.potential x*ψ x^2 := by
    have r (a b c : ℝ) : a/b*c = a*(c/b) := by ring
    have u (c) : Integrable fun x => ∑ i : Fin 22, chg i*5/dist (x i) c*ψ x^2 := integrable_finset_sum _ fun i _ => by simp only [r]; /-> c : Space;  i : Fin 22;  x✝ : i ∈ Finset.univ  ⊢ Integrable (fun x => chg ↑i * 5 * (ψ x ^ 2 / dist (x i) c)) volume -/ exact (h1 i c).1.const_mul _
    simp only [kin_eq, pot_eq, add_mul, div_mul_eq_mul_div _ (2:ℝ), Finset.sum_mul]
    --> ⊢ Integrable (fun x => ∑ i, kin ψ i x / (2 * mas ↑i) + ((∑ x_1, ∑ i, chg ↑x_1 * chg ↑i / dist (x x_1) (x i) * ψ x ^ 2) / 2 + ∑ i, chg ↑i * 5 / dist (x i) nA * ψ x ^ 2 + ∑ i, chg ↑i * 5 / dist (x i) nB * ψ x ^ 2 + 25 / dist nA nB * ψ x ^ 2)) volume
    refine (integrable_finset_sum _ fun i _ => (kin_bc h k i).int.div_const _).fun_add (((((integrable_finset_sum _ fun i _ => integrable_finset_sum _ fun j _ => ?_).div_const _).fun_add (u _)).fun_add (u _)).fun_add (v_bc h k _ continuous_const).int)
    --> i : Fin 22;  x✝¹ : i ∈ Finset.univ;  j : Fin 22;  x✝ : j ∈ Finset.univ
    --> ⊢ Integrable (fun a => chg ↑i * chg ↑j / dist (a i) (a j) * ψ a ^ 2) volume
    by_cases e : i = j
    --> e : i = j
    · simp [e]
    --> e : ¬i = j
    · simp only [r]; /-> ⊢ Integrable (fun a => chg ↑i * chg ↑j * (ψ a ^ 2 / dist (a i) (a j))) volume -/ exact (h2 i j e).1.const_mul _
  have f (l) (hl : l < 2) (j) (hj : j ∈ Pr) : NN fun x => ∑ i : Fin 22 with lab i.1 = l, (0.49968*kin ψ i x-V1 nA nB (x j) (x i)*ψ x^2)+(EE 0+3*(pc (dist (x j) nA)+pc (dist (x j) nB)))*ψ x^2 :=
    ⟨((BC.sum _ fun i => dn_bc h k i _ (by unfold V1; fun_prop)).add (v_bc h k _ fp)).int, fermi2 h k (fun i => lab i.1 = l) (fun i j e a b => A i j e (a.trans b.symm)) j (by clear * - hl hj; revert j; revert l; decide) (V1 nA nB) (fun P => EE 0+3*(pc (dist P nA)+pc (dist P nB))) (by unfold V1; fun_prop) fp (by clear * - hl; revert l; decide) fun P => one F _ _ P dAB⟩
  have T := (((NN.sum Pr fun j hj => (f 0 (by simp) j hj).add (f 1 (by simp) j hj)).mul (1/6)).add ((NN.sum El fun i _ => NN.add (h1 i nA).2 (h1 i nB).2).mul 0.0001)).add ((NN.sum El fun i hi => NN.sum Pr fun j hj => (h2 i j (by simp [El,Pr] at hi hj; omega)).2).mul 0.00002)
  have J := (v_bc h k (fun _ => 2*EE 0+CC) fp).int
  --> J : Integrable (fun x => (2 * EE 0 + CC) * ψ x ^ 2) volume
  rw [neg_le_iff_add_nonneg]
  --> ⊢ 0 ≤ particles.energy ψ + (2 * EE 0 + CC)
  refine (T.2.trans (integral_mono_ae T.1 (I.add J) ?_)).trans_eq (by rw [integral_add' I J, integral_const_mul, n, mul_one]; /-> ⊢ (∫ (a : Fin 22 → Space), kinetic particles.mass ψ a + particles.potential a * ψ a ^ 2) + (2 * EE 0 + CC) = … -/ rfl)
  filter_upwards [ae_all_iff.2 fun i : Fin 22 => ae1 i nA, ae_all_iff.2 fun i : Fin 22 => ae1 i nB, ae_all_iff.2 fun i : Fin 22 => ae_all_iff.2 fun j => Filter.eventually_imp_distrib_left.2 (ae2 i j)] with x a b c
  --> x : Fin 22 → Space;  a : ∀ (i : Fin 22), x i ≠ nA;  b : ∀ (i : Fin 22), x i ≠ nB
  --> c : ∀ (i i_1 : Fin 22), i ≠ i_1 → x i ≠ x i_1  ⊢ (long)
  have P := mul_le_mul_of_nonneg_right (pot_ge F x a b c) (sq_nonneg (ψ x))
  --> P : (∑ j ∈ Pr, (pc (dist (x j) nA) + pc (dist (x j) nB))) * ψ x ^ 2 ≤ (particles.potential x + CC + ∑ i ∈ El, (pc (dist (x i) nA) + pc (dist (x i) nB) + 1e-4 * (hh (dist (x i) nA) + hh (dist (x i) nB)) + ∑ j ∈ Pr, (sm (tt 0) (dist (x i) (x j)) + 2e-5 * hh (dist (x i) (x j))))) * ψ x ^ 2
  --> ⊢ (long)
  have K : ∑ i ∈ El, 1/2*kin ψ i x ≤ kinetic particles.mass ψ x := by
    rw [kin_eq, El, Finset.sum_filter]; refine Finset.sum_le_sum fun i _ => ?_
    --> i : Fin 22;  x✝ : i ∈ Finset.univ
    --> ⊢ (if ↑i < 16 then 1 / 2 * kin ψ i x else 0) ≤ kin ψ i x / (2 * mas ↑i)
    unfold mas; split_ifs
    --> h✝ : ↑i < 16  ⊢ 1 / 2 * kin ψ i x ≤ kin ψ i x / (2 * 1)
    · apply le_of_eq; /-> ⊢ 1 / 2 * kin ψ i x = kin ψ i x / (2 * 1) -/ ring
    --> h✝ : ¬↑i < 16  ⊢ 0 ≤ kin ψ i x / (2 * 1836.15267)
    · unfold kin; /-> ⊢ 0 ≤ (∑ k, (fderiv ℝ ψ x) (Pi.single i (ee k)) ^ 2) / (2 * 1836.15267) -/ positivity
  have e (g : Fin 22 → ℝ) : ∑ i : Fin 22 with lab i.1 = 0, g i = ∑ i ∈ El, g i-∑ i : Fin 22 with lab i.1 = 1, g i := by
    rw [eq_sub_iff_add_eq, ← Finset.sum_union (by decide)]; /-> ⊢ ∑ x ∈ {i | lab ↑i = 0} ∪ {i | lab ↑i = 1}, g x = ∑ i ∈ El, g i -/ exact Finset.sum_congr (by decide) fun _ _ => rfl
  simp only [e, Pi.add_apply, V1, Finset.sum_add_distrib, Finset.sum_sub_distrib, ← Finset.sum_mul, ← Finset.mul_sum, Finset.sum_const, show Pr.card = 6 by decide, nsmul_eq_mul, Nat.cast_ofNat] at P K ⊢
  --> P : (∑ x_1 ∈ Pr, pc (dist (x x_1) nA) + ∑ x_1 ∈ Pr, pc (dist (x x_1) nB)) * ψ x ^ 2 ≤ (particles.potential x + CC + (∑ x_1 ∈ El, pc (dist (x x_1) nA) + ∑ x_1 ∈ El, pc (dist (x x_1) nB) + 1e-4 * (∑ x_1 ∈ El, hh (dist (x x_1) nA) + ∑ x_1 ∈ El, hh (dist (x x_1) nB)) + (∑ x_1 ∈ El, ∑ x_2 ∈ Pr, sm (tt 0) (dist (x x_1) (x x_2)) + 2e-5 * ∑ i ∈ El, ∑ i_1 ∈ Pr, hh (dist (x i) (x i_1))))) * ψ x ^ 2
  --> K : 1 / 2 * ∑ i ∈ El, kin ψ i x ≤ kinetic particles.mass ψ x  ⊢ (long)
  rw [Finset.sum_comm (s := Pr) (t := El)]
  linarith only [P,K]
section
variable {X Y : Type} [MeasureSpace X] [MeasureSpace Y] {f g : X → ℝ} {a b : ℝ}
def HI (f : X → ℝ) (a : ℝ) := Integrable f ∧ ∫ x, f x = a
lemma HI.of (h : ∫ x, f x = a) (p : a ≠ 0) : HI f a := ⟨.of_integral_ne_zero (h ▸ p), h⟩
lemma HI.cg (h : HI f a) (p : ∀ x, g x = f x) (q : b = a) : HI g b := by rwa [funext p, q]
lemma HI.add (h : HI f a) (k : HI g b) : HI (fun x => f x+g x) (a+b) := ⟨h.1.add k.1, by rw [integral_add h.1 k.1, h.2, k.2]⟩
lemma HI.mul (h : HI f a) (c : ℝ) : HI (fun x => c*f x) (c*a) := ⟨h.1.const_mul c, by rw [integral_const_mul, h.2]⟩
lemma HI.sum {ι} (s : Finset ι) {f : ι → X → ℝ} {a : ι → ℝ} (h : ∀ i ∈ s, HI (f i) (a i)) : HI (fun x => ∑ i ∈ s, f i x) (∑ i ∈ s, a i) := …  -- left out, as it's much like another proof
lemma HI.co (h : HI f a) {e : Y ≃ᵐ X} (m : MeasurePreserving e) : HI (fun y => f (e y)) a := ⟨m.integrable_comp_of_integrable h.1, (m.integral_comp' f).trans h.2⟩
variable [SigmaFinite (volume : Measure X)] [SigmaFinite (volume : Measure Y)] {ι : Type} [Fintype ι] [DecidableEq ι]
lemma HI.pr (h : HI f a) {g : Y → ℝ} (k : HI g b) : HI (fun p : X × Y => f p.1*g p.2) (a*b) := ⟨h.1.mul_prod k.1, (integral_prod_mul f g).trans (by rw [h.2,k.2])⟩
lemma HI.pi {f : ι → X → ℝ} {a : ι → ℝ} (h : ∀ i, HI (f i) (a i)) : HI (fun x : ι → X => ∏ i, f i (x i)) (∏ i, a i) := …  -- left out, as it's much like another proof
lemma HI.pi1 {f : ι → X → ℝ} {a : ι → ℝ} (h : ∀ i, HI (f i) (a i)) (k : HI g b) (i) : HI (fun x : ι → X => g (x i)*∏ l ∈ {i}ᶜ, f l (x l)) (b*∏ l ∈ {i}ᶜ, a l) := by
  refine (HI.pi (f := fun l => if l = i then g else f l) (a := fun l => if l = i then b else a l) fun l => by split_ifs; exacts [k, h l]).cg (fun x => ?_) ?_ <;> rw [Fintype.prod_eq_mul_prod_compl i, if_pos rfl] <;> congr 1 <;> exact Finset.prod_congr rfl fun l e => by rw [if_neg (by simpa using e)]
lemma HI.pi2 {f : ι → X → ℝ} {a : ι → ℝ} (h : ∀ i, HI (f i) (a i)) {g : X × X → ℝ} (k : HI g b) (i j) (n : i ≠ j) : HI (fun x : ι → X => g (x i,x j)*∏ l ∈ {i,j}ᶜ, f l (x l)) (b*∏ l ∈ {i,j}ᶜ, a l) := by
  let K := ({i,j}ᶜ : Finset ι)
  let e : Fin 2 ⊕ K ≃ ι := .ofBijective (Sum.elim ![i,j] Subtype.val) ⟨Injective.sumElim (by simp [Injective, Fin.forall_fin_two, n, n.symm]) Subtype.val_injective (by simp [Fin.forall_fin_two,K]; grind), fun l => by simp [Fin.exists_fin_two,K]; /-> l : ι  ⊢ (i = l ∨ j = l) ∨ ¬l = i ∧ ¬l = j -/ grind⟩
  refine ((((k.co (volume_preserving_finTwoArrow X)).pr (HI.pi fun l : K => h l)).co (volume_measurePreserving_sumPiEquivProdPi fun _ : Fin 2 ⊕ K => X)).co (volume_measurePreserving_piCongrLeft (fun _ => X) e).symm).cg (fun x => ?_) ?_ <;> rw [← Finset.prod_coe_sort K] <;> rfl
end
def gs (a : ℝ) (A x : Space) := exp (-a*‖x-A‖^2)
def ng (a : ℝ) (A x : Space) := gs a A x/√(π/a)^3
lemma ng_pr (a A x) : ng a A x = ∏ k, (√(π/a))⁻¹*exp (-a*(x k-A k)^2) := by
  simp only [ng, gs, nsq, Fin.prod_univ_three, mul_add, exp_add, PiLp.sub_apply]; /-> ⊢ rexp (-a * (x.ofLp 0 - A.ofLp 0) ^ 2) * rexp (-a * (x.ofLp 1 - A.ofLp 1) ^ 2) * rexp (-a * (x.ofLp 2 - A.ofLp 2) ^ 2) / √(π / a) ^ 3 = (√(π / a))⁻¹ * rexp (-a * (x.ofLp 0 - A.ofLp 0) ^ 2) * ((√(π / a))⁻¹ * rexp (-a * (x.ofLp 1 - A.ofLp 1) ^ 2)) * ((√(π / a))⁻¹ * rexp (-a * (x.ofLp 2 - A.ofLp 2) ^ 2)) -/ ring
lemma HI.sh {f : ℝ → ℝ} {a} (h : HI f a) (c) : HI (fun x => f (x-c)) a := ⟨h.1.comp_sub_right c, (integral_sub_right_eq_self f c).trans h.2⟩
lemma ga0 {a : ℝ} (h : 0 < a) : HI (fun x : ℝ => (√(π/a))⁻¹*exp (-a*x^2)) 1 := .of (by rw [integral_const_mul, integral_gaussian]; field_simp) one_ne_zero
lemma ng_i {a : ℝ} (h : 0 < a) (A) : HI (ng a A) 1 := ((HI.pi fun k => (ga0 h).sh (A k)).co (EuclideanSpace.volume_preserving_symm_measurableEquiv_toLp (Fin 3))).cg (ng_pr a A) (by simp)
lemma ng_m {a : ℝ} (h : 0 < a) (A : Space) (k) (u v : ℝ) : HI (fun x : Space => (x k-A k+u)*(x k-A k+v)*ng a A x) (1/(2*a)+u*v) := by
  have I (n : ℕ) : Integrable fun x : ℝ => x^n*exp (-a*x^2) := by simpa using integrable_rpow_mul_exp_neg_mul_sq h (s := n) (by linarith [n.cast_nonneg (α := ℝ)])
  have J := ((I 0).sub ((I 2).const_mul (2*a))).sub ((I 1).const_mul (2*a*(u+v)))
  --> J : Integrable (((fun x => x ^ 0 * rexp (-a * x ^ 2)) - fun x => 2 * a * (x ^ 2 * rexp (-a * x ^ 2))) - fun x => 2 * a * (u + v) * (x ^ 1 * rexp (-a * x ^ 2))) volume
  have Z : HI _ 0 := ⟨J, integral_eq_zero_of_hasDerivAt_of_integrable (f := fun x => (x+(u+v))*exp (-a*x^2)) (fun x => (((hasDerivAt_id' x).add_const _).mul ((hasDerivAt_pow 2 x).const_mul (-a)).exp).congr_deriv (by simp; ring)) J (((I 1).add ((I 0).const_mul (u+v))).congr (.of_forall fun x => by simp; /-> x : ℝ  ⊢ x * rexp (-(a * x ^ 2)) + (u + v) * rexp (-(a * x ^ 2)) = (x + (u + v)) * rexp (-(a * x ^ 2)) -/ ring))⟩
  --> Z : HI (((fun x => x ^ 0 * rexp (-a * x ^ 2)) - fun x => 2 * a * (x ^ 2 * rexp (-a * x ^ 2))) - fun x => 2 * a * (u + v) * (x ^ 1 * rexp (-a * x ^ 2))) 0
  have M : HI (fun x : ℝ => (x+u)*(x+v)*((√(π/a))⁻¹*exp (-a*x^2))) (1/(2*a)+u*v) := ((Z.mul (-(√(π/a))⁻¹/(2*a))).add ((ga0 h).mul (1/(2*a)+u*v))).cg (fun x => by simp only [Pi.sub_apply]; field_simp; ring) (by simp)
  refine ((HI.pi1 (fun k => (ga0 h).sh (A k)) (M.sh (A k)) k).co (EuclideanSpace.volume_preserving_symm_measurableEquiv_toLp (Fin 3))).cg (fun x => ?_) (by simp)
  --> x : WithLp 2 (Fin 3 → ℝ)
  --> ⊢ … = ((MeasurableEquiv.toLp 2 (Fin 3 → ℝ)).symm x k - A.ofLp k + u) * ((MeasurableEquiv.toLp 2 (Fin 3 → ℝ)).symm x k - A.ofLp k + v) * ((√(π / a))⁻¹ * rexp (-a * ((MeasurableEquiv.toLp 2 (Fin 3 → ℝ)).symm x k - A.ofLp k) ^ 2)) * ∏ l ∈ {k}ᶜ, (√(π / a))⁻¹ * rexp (-a * ((MeasurableEquiv.toLp 2 (Fin 3 → ℝ)).symm x l - A.ofLp l) ^ 2)
  rw [ng_pr, Fintype.prod_eq_mul_prod_compl k, ← mul_assoc]; /-> ⊢ … * ((√(π / a))⁻¹ * rexp (-a * (x.ofLp k - A.ofLp k) ^ 2)) * ∏ i ∈ {k}ᶜ, (√(π / a))⁻¹ * rexp (-a * (x.ofLp i - A.ofLp i) ^ 2) = … -/ rfl
lemma gs_mul {a b : ℝ} (h : 0 < a+b) (A B x) : gs a A x*gs b B x = gs (a*b/(a+b)) B A*√(π/(a+b))^3*ng (a+b) ((a+b)⁻¹ • (a • A+b • B)) x := by
  rw [ng, mul_assoc, mul_div_cancel₀ _ (by positivity)]
  --> ⊢ gs a A x * gs b B x = gs (a * b / (a + b)) B A * gs (a + b) ((a + b)⁻¹ • (a • A + b • B)) x
  simp only [gs, ← exp_add, nsq]; congr 1; simp; field_simp; ring
def Kf (m d s : ℝ) := √(m/(m+s))^3*exp (-(m*s/(m+s))*d)
lemma conv1 {a s : ℝ} (h : 0 < a) (k : 0 ≤ s) (A B) : ∫ x, ng a A x*exp (-s*dist x B^2) = Kf a (dist B A^2) s := by
  have p : 0 < a+s := by positivity
  have e (x) : ng a A x*exp (-s*dist x B^2) = gs a A x*gs s B x/√(π/a)^3 := by simp only [ng,gs,dist_eq_norm]; /-> ⊢ rexp (-a * ‖x - A‖ ^ 2) / √(π / a) ^ 3 * rexp (-s * ‖x - B‖ ^ 2) = rexp (-a * ‖x - A‖ ^ 2) * rexp (-s * ‖x - B‖ ^ 2) / √(π / a) ^ 3 -/ ring
  simp only [e, gs_mul p, integral_div, integral_const_mul, (ng_i p _).2]
  --> ⊢ gs (a * s / (a + s)) B A * √(π / (a + s)) ^ 3 * 1 / √(π / a) ^ 3 = Kf a (dist B A ^ 2) s
  rw [Kf, gs, dist_eq_norm', sqrt_div pi_pos.le, sqrt_div pi_pos.le, sqrt_div h.le]; /-> ⊢ rexp (-(a * s / (a + s)) * ‖A - B‖ ^ 2) * (√π / √(a + s)) ^ 3 * 1 / (√π / √a) ^ 3 = (√a / √(a + s)) ^ 3 * rexp (-(a * s / (a + s)) * ‖A - B‖ ^ 2) -/ field_simp
lemma Kf_i {m : ℝ} (h : 0 < m) (d) : IntegrableOn (fun t => Kf m d (t^2)) (Set.Ioi 0) ∧ ∫ t in Set.Ioi 0, Kf m d (t^2) = √m*boys 0 (m*d) := by
  let G (u : ℝ) := ∫ t in 0..u, exp (-(m*d)*t^2)
  have dG (u) : HasDerivAt G (exp (-(m*d)*u^2)) u := (Continuous.integral_hasStrictDerivAt (f := fun t => exp (-(m*d)*t^2)) fp 0 u).hasDerivAt
  have D (t : ℝ) (_ : t ∈ Set.Ici 0) : HasDerivAt (fun t => √m*G (t/√(m+t^2))) (Kf m d (t^2)) t := by
    have p : 0 < m+t^2 := by positivity
    refine (((dG _).comp t ((hasDerivAt_id' t).fun_div (((hasDerivAt_pow 2 t).const_add m).sqrt p.ne') (by positivity))).const_mul √m).congr_deriv ?_
    --> ⊢ √m * (rexp (-(m * d) * (t / √(m + t ^ 2)) ^ 2) * ((1 * √(m + t ^ 2) - t * (↑2 * t ^ (2 - 1) / (2 * √(m + t ^ 2)))) / √(m + t ^ 2) ^ 2)) = Kf m d (t ^ 2)
    rw [Kf, show -(m*d)*(t/√(m+t^2))^2 = -(m*t^2/(m+t^2))*d by rw [div_pow, sq_sqrt p.le]; ring, sqrt_div h.le]
    --> ⊢ √m * (rexp (-(m * t ^ 2 / (m + t ^ 2)) * d) * …) = (√m / √(m + t ^ 2)) ^ 3 * rexp (-(m * t ^ 2 / (m + t ^ 2)) * d)
    norm_num; field_simp; rw [sq_sqrt p.le, sq_sqrt h.le]; /-> ⊢ m + t ^ 2 - t ^ 2 = m -/ ring
  have L : Filter.Tendsto (fun t => t/√(m+t^2)) .atTop (nhds 1) := by
    have := (((Filter.tendsto_atTop_add_const_left _ m (Filter.tendsto_pow_atTop two_ne_zero)).const_div_atTop m).const_sub 1).sqrt
    --> this : Filter.Tendsto (fun x => √(1 - m / (m + x ^ 2))) Filter.atTop (nhds √(1 - 0))
    rw [sub_zero, sqrt_one] at this
    --> this : Filter.Tendsto (fun x => √(1 - m / (m + x ^ 2))) Filter.atTop (nhds 1)
    refine this.congr' ((Filter.eventually_ge_atTop 0).mono fun t p => ?_)
    --> t : ℝ;  p : 0 ≤ t  ⊢ √(1 - m / (m + t ^ 2)) = (fun t => t / √(m + t ^ 2)) t
    beta_reduce; /-> ⊢ √(1 - m / (m + t ^ 2)) = t / √(m + t ^ 2) -/ rw [one_sub_div (by positivity), add_sub_cancel_left, sqrt_div (sq_nonneg _), sqrt_sq p]
  have T := ((dG 1).continuousAt.tendsto.comp L).const_mul √m
  --> T : Filter.Tendsto (fun x => √m * (G ∘ fun t => t / √(m + t ^ 2)) x) Filter.atTop (nhds (√m * G 1))
  have P (t : ℝ) (_ : t ∈ Set.Ioi 0) : 0 ≤ Kf m d (t^2) := by unfold Kf; /-> ⊢ 0 ≤ √(m / (m + t ^ 2)) ^ 3 * rexp (-(m * t ^ 2 / (m + t ^ 2)) * d) -/ positivity
  exact ⟨integrableOn_Ioi_deriv_of_nonneg' D P T, (integral_Ioi_of_hasDerivAt_of_nonneg' D P T).trans (by simp [G,boys])⟩
lemma coul {X : Type} [MeasureSpace X] [SigmaFinite (volume : Measure X)] (ρ r : X → ℝ) (a : Measurable ρ) (b : Measurable r) (p : ∀ x, 0 ≤ ρ x) (q : ∀ x, 0 ≤ r x) {m d : ℝ} (h : 0 < m) (H : ∀ s, 0 ≤ s → ∫ x, ρ x*exp (-s*r x^2) = Kf m d s) : HI (fun x => ρ x/r x) (FF m d) := by
  have J (t : ℝ) := HI.of (H _ (sq_nonneg t)) (by unfold Kf; /-> t : ℝ  ⊢ √(m / (m + t ^ 2)) ^ 3 * rexp (-(m * t ^ 2 / (m + t ^ 2)) * d) ≠ 0 -/ positivity)
  --> J : ∀ (t : ℝ), HI (fun x => ρ x * rexp (-t ^ 2 * r x ^ 2)) (Kf m d (t ^ 2))
  have I : Integrable (uncurry fun t x => ρ x*exp (-t^2*r x^2)) ((volume.restrict (Set.Ioi 0)).prod volume) := by
    refine (integrable_prod_iff (Measurable.aestronglyMeasurable fp)).2 ⟨.of_forall fun t => (J t).1, ?_⟩
    --> ⊢ Integrable (fun x => ∫ (y : X), ‖uncurry (fun t x => ρ x * rexp (-t ^ 2 * r x ^ 2)) (x, y)‖) (volume.restrict (Set.Ioi 0))
    simp only [uncurry, norm_of_nonneg (mul_nonneg (p _) (exp_nonneg _)), (J _).2]; /-> ⊢ Integrable (fun x => Kf m d (x ^ 2)) (volume.restrict (Set.Ioi 0)) -/ exact (Kf_i h d).1
  have K : HI _ _ := ⟨I.integral_prod_right, (integral_integral_swap I).symm⟩
  --> K : HI (fun y => ∫ (x : ℝ) in Set.Ioi 0, uncurry (fun t x => ρ x * rexp (-t ^ 2 * r x ^ 2)) (x, y)) (∫ (x : ℝ) in Set.Ioi 0, ∫ (y : X), ρ y * rexp (-x ^ 2 * r y ^ 2))
  refine (K.mul (2/√π)).cg (fun x => ?_) ?_
  --> x : X
  --> ⊢ ρ x / r x = 2 / √π * ∫ (x_1 : ℝ) in Set.Ioi 0, uncurry (fun t x => ρ x * rexp (-t ^ 2 * r x ^ 2)) (x_1, x)
  · simp only [uncurry, integral_const_mul, show ∀ t : ℝ, -t^2*r x^2 = -(r x*r x)*t^2 from fun t => by ring, integral_gaussian_Ioi, sqrt_div pi_pos.le, sqrt_mul_self (q x)]; /-> ⊢ ρ x / r x = 2 / √π * (ρ x * (√π / r x / 2)) -/ field_simp
  --> ⊢ FF m d = 2 / √π * ∫ (x : ℝ) in Set.Ioi 0, ∫ (y : X), ρ y * rexp (-x ^ 2 * r y ^ 2)
  · simp only [(J _).2, (Kf_i h d).2, FF, sqrt_div h.le]; /-> ⊢ 2 * (√m / √π) * boys 0 (m * d) = 2 / √π * (√m * boys 0 (m * d)) -/ ring
lemma ng_nn (a A x) : 0 ≤ ng a A x := by unfold ng gs; /-> ⊢ 0 ≤ rexp (-a * ‖x - A‖ ^ 2) / √(π / a) ^ 3 -/ positivity
lemma coul1 {a : ℝ} (h : 0 < a) (A B) : HI (fun x => ng a A x/dist x B) (FF a (dist B A^2)) := coul _ _ (by unfold ng gs; fun_prop) fp (ng_nn a A) (fun _ => dist_nonneg) h fun s k => conv1 h k A B
lemma coul2 {a b : ℝ} (h : 0 < a) (k : 0 < b) (A B) : HI (fun x : Space × Space => ng a A x.1*ng b B x.2/dist x.2 x.1) (FF (a*b/(a+b)) (dist B A^2)) := by
  refine coul _ _ (by unfold ng gs; fun_prop) fp (fun _ => mul_nonneg (ng_nn ..) (ng_nn ..)) (fun _ => dist_nonneg) (by positivity) fun s p => ?_
  --> s : ℝ;  p : 0 ≤ s
  --> ⊢ ∫ (x : Space × Space), ng a A x.1 * ng b B x.2 * rexp (-s * dist x.2 x.1 ^ 2) = Kf (a * b / (a + b)) (dist B A ^ 2) s
  refine (integral_prod _ (((ng_i h A).pr (ng_i k B)).1.mul_bdd (c := 1) fp (.of_forall fun x => by simp; positivity))).trans ?_
  --> ⊢ ∫ (x : Space) (y : Space), ng a A (x, y).1 * ng b B (x, y).2 * rexp (-s * dist (x, y).2 (x, y).1 ^ 2) = …
  simp only [mul_assoc, integral_const_mul, conv1 k p, Kf]
  --> ⊢ ∫ (x : Space), ng a A x * (√(b / (b + s)) ^ 3 * rexp (-(b * s / (b + s)) * dist x B ^ 2)) = √(a * b / (a + b) / (a * b / (a + b) + s)) ^ 3 * rexp (-(a * b / (a + b) * s / (a * b / (a + b) + s)) * dist B A ^ 2)
  simp only [mul_left_comm (ng a A _), integral_const_mul]
  --> ⊢ √(b / (b + s)) ^ 3 * ∫ (a_1 : Space), ng a A a_1 * rexp (-(b * s / (b + s)) * dist a_1 B ^ 2) = …
  rw [conv1 h (by positivity), Kf, ← mul_assoc, ← mul_pow, ← sqrt_mul (by positivity)]
  --> ⊢ √(b / (b + s) * (a / (a + b * s / (b + s)))) ^ 3 * rexp (-(a * (b * s / (b + s)) / (a + b * s / (b + s))) * dist B A ^ 2) = …
  congr 3 <;> field_simp <;> ring
def ctr (p : ℕ) : Space := .toLp 2 fun k => ce p k
def gg (p : ℕ) := gs (ex p) (ctr p)
def ct2 (p q : ℕ) : Space := .toLp 2 fun k => cen p q k
def orb (i : ℕ) (x : Space) := ∑ p ∈ range M, C2 i p*gg p x
def bl (S : ℕ → ℕ → ℝ) (u v : ℕ → ℝ) := ∑ p ∈ range M, ∑ q ∈ range M, u p*v q*S p q
lemma HI.bl {X : Type} [MeasureSpace X] (f : ℕ → X → ℝ) (w : X → ℝ) {S : ℕ → ℕ → ℝ} (h : ∀ p ∈ range M, ∀ q ∈ range M, HI (fun x => f p x*f q x*w x) (S p q)) (u v : ℕ → ℝ) : HI (fun x => (∑ p ∈ range M, u p*f p x)*(∑ p ∈ range M, v p*f p x)*w x) (bl S u v) :=
  (HI.sum _ fun p a => HI.sum _ fun q b => (h p a q b).mul (u p*v q)).cg (fun x => by rw [Finset.sum_mul_sum]; simp only [Finset.sum_mul]; exact seq' fun _ _ => seq' fun _ _ => by ring) rfl
lemma orb_s (i n) : ContDiff ℝ n (orb i) := ContDiff.sum fun p _ => contDiff_const.mul (contDiff_const.mul ((contDiff_id.sub contDiff_const).norm_sq ℝ)).exp
lemma orb_d (i x k) : fderiv ℝ (orb i) x (ee k) = ∑ p ∈ range M, C2 i p*(-2*ex p*(x k-ce p k)*gg p x) := by
  have : HasFDerivAt (orb i) _ x := HasFDerivAt.fun_sum (u := range M) fun p _ => (((hasFDerivAt_id x).sub_const (ctr p)).norm_sq.const_mul (-ex p)).exp.const_mul (C2 i p)
  --> this : HasFDerivAt (orb i) (∑ i_1 ∈ range M, C2 i i_1 • rexp (-ex i_1 * ‖id x - ctr i_1‖ ^ 2) • -ex i_1 • 2 • (innerSL ℝ) (id x - ctr i_1) ∘SL ContinuousLinearMap.id ℝ Space) x
  rw [this.fderiv, ContinuousLinearMap.sum_apply]; refine seq' fun p _ => ?_
  --> p : ℕ;  x✝ : p < M
  --> ⊢ (C2 i p • rexp (-ex p * ‖id x - ctr p‖ ^ 2) • -ex p • 2 • (innerSL ℝ) (id x - ctr p) ∘SL ContinuousLinearMap.id ℝ Space) (ee k) = …
  simp [ee, EuclideanSpace.inner_single_right, gg, gs, ctr, -mul_eq_mul_left_iff]; /-> ⊢ C2 i p * (rexp (-(ex p * ‖x - WithLp.toLp 2 fun k => ce p ↑k‖ ^ 2)) * (ex p * (2 * (x.ofLp k - ce p ↑k)))) = C2 i p * (2 * ex p * (x.ofLp k - ce p ↑k) * rexp (-(ex p * ‖x - WithLp.toLp 2 fun k => ce p ↑k‖ ^ 2))) -/ ring
def E4 (a b c d : ℕ) := bl (fun p q => bl (ER p q) (C2 c) (C2 d)) (C2 a) (C2 b)
section
variable (F : Facts)
include F
lemma exp0 {p} (h : p ∈ range M) : 0 < ex p := F.2.2.2.2.2.2.2.2.2.1 p (Finset.mem_range.1 h)
lemma exp2 {p q} (h : p ∈ range M) (k : q ∈ range M) : 0 < ex p+ex q := add_pos (exp0 F h) (exp0 F k)
lemma gg_mul {p q} (h : p ∈ range M) (k : q ∈ range M) (x) : gg p x*gg q x = SS p q*ng (ex p+ex q) (ct2 p q) x := by
  rw [gg, gg, gs_mul (exp2 F h k)]; congr 1
  --> ⊢ gs (ex p * ex q / (ex p + ex q)) (ctr q) (ctr p) * √(π / (ex p + ex q)) ^ 3 = SS p q
  · simp [SS, gs, nsq, ctr, Finset.sum_range_succ]
  --> ⊢ ng (ex p + ex q) ((ex p + ex q)⁻¹ • (ex p • ctr p + ex q • ctr q)) x = ng (ex p + ex q) (ct2 p q) x
  · congr 1; ext k; simp [ct2, cen, ctr]; /-> k : Fin 3  ⊢ (ex p + ex q)⁻¹ * (ex p * ce p ↑k) + (ex p + ex q)⁻¹ * (ex q * ce q ↑k) = (ex p * ce p ↑k + ex q * ce q ↑k) / (ex p + ex q) -/ ring
lemma o_S (a b) : HI (fun x => orb a x*orb b x) (bl SS (C2 a) (C2 b)) :=
  (HI.bl gg (fun _ => 1) (S := SS) (fun p h q k => ((ng_i (exp2 F h k) (ct2 p q)).mul (SS p q)).cg (by simp [gg_mul F h k]) (by simp)) _ _).cg (fun _ => (mul_one _).symm) rfl
lemma o_N (u z : ℝ) (a b) : HI (fun x => orb a x*orb b x*(dist x !₂[u,0,z])⁻¹) (bl (NU · · u z) (C2 a) (C2 b)) :=
  HI.bl gg _ (fun p h q k => ((coul1 (exp2 F h k) (ct2 p q) !₂[u,0,z]).mul (SS p q)).cg (fun x => by rw [gg_mul F h k]; ring) (by rw [dist_eq_norm', nsq]; simp [NU, ct2])) _ _
lemma o_T (l : Fin 3) (a b) : HI (fun x => fderiv ℝ (orb a) x (ee l)*fderiv ℝ (orb b) x (ee l)) (bl (TT · · l) (C2 a) (C2 b)) := by
  refine (HI.bl (fun p (x : Space) => -2*ex p*(x l-ce p l)*gg p x) (fun _ => 1) (fun p h q k => ?_) _ _).cg (fun x => by rw [orb_d, orb_d, mul_one]) rfl
  --> p : ℕ;  h : p ∈ range M;  q : ℕ;  k : q ∈ range M
  --> ⊢ HI (fun x => -2 * ex p * (x.ofLp l - ce p ↑l) * gg p x * (-2 * ex q * (x.ofLp l - ce q ↑l) * gg q x) * 1) (TT p q ↑l)
  have e := exp2 F h k
  --> e : 0 < ex p + ex q
  refine ((ng_m e (ct2 p q) l (ct2 p q l-ce p l) (ct2 p q l-ce q l)).mul (4*ex p*ex q*SS p q)).cg (fun x => ?_) ?_
  --> x : Space
  --> ⊢ … = 4 * ex p * ex q * SS p q * ((x.ofLp l - (ct2 p q).ofLp l + ((ct2 p q).ofLp l - ce p ↑l)) * (x.ofLp l - (ct2 p q).ofLp l + ((ct2 p q).ofLp l - ce q ↑l)) * ng (ex p + ex q) (ct2 p q) x)
  · linear_combination 4*ex p*ex q*(x l-ce p l)*(x l-ce q l)*gg_mul F h k x
  --> ⊢ TT p q ↑l = 4 * ex p * ex q * SS p q * (1 / (2 * (ex p + ex q)) + ((ct2 p q).ofLp l - ce p ↑l) * ((ct2 p q).ofLp l - ce q ↑l))
  · simp only [TT, ct2, cen]; field_simp; /-> ⊢ SS p q * 2 * ex p * ex q * (2 * (ex p + ex q) - ex p * ex q * 4 * (ce p ↑l - ce q ↑l) ^ 2) = SS p q * ex p * ex q * 4 * (ex p + ex q + 2 * (ex p * ce p ↑l + ex q * ce q ↑l - (ex p + ex q) * ce p ↑l) * (ex p * ce p ↑l + ex q * ce q ↑l - (ex p + ex q) * ce q ↑l)) -/ ring
lemma o_E (a b c d) : HI (fun x : Space × Space => orb a x.1*orb b x.1*(orb c x.2*orb d x.2/dist x.1 x.2)) (E4 a b c d) := by
  refine HI.bl (fun p (x : Space × Space) => gg p x.1) _ (fun p h q k => ?_) _ _
  --> p : ℕ;  h : p ∈ range M;  q : ℕ;  k : q ∈ range M
  --> ⊢ HI (fun x => gg p x.1 * gg q x.1 * (orb c x.2 * orb d x.2 / dist x.1 x.2)) (bl (ER p q) (C2 c) (C2 d))
  refine (HI.bl (fun p (x : Space × Space) => gg p x.2) (fun x => gg p x.1*gg q x.1/dist x.1 x.2) (fun r u s v => ?_) (C2 c) (C2 d)).cg (fun x => by unfold orb; ring) rfl
  --> r : ℕ;  u : r ∈ range M;  s : ℕ;  v : s ∈ range M
  --> ⊢ HI (fun x => gg r x.2 * gg s x.2 * (gg p x.1 * gg q x.1 / dist x.1 x.2)) (ER p q r s)
  refine ((coul2 (exp2 F h k) (exp2 F u v) (ct2 p q) (ct2 r s)).mul (SS p q*SS r s)).cg (fun x => ?_) ?_
  --> x : Space × Space
  --> ⊢ … = SS p q * SS r s * (ng (ex p + ex q) (ct2 p q) x.1 * ng (ex r + ex s) (ct2 r s) x.2 / dist x.2 x.1)
  · rw [gg_mul F h k, gg_mul F u v, dist_comm]; /-> ⊢ SS r s * ng (ex r + ex s) (ct2 r s) x.2 * (SS p q * ng (ex p + ex q) (ct2 p q) x.1 / dist x.2 x.1) = … -/ ring
  --> ⊢ ER p q r s = SS p q * SS r s * FF ((ex p + ex q) * (ex r + ex s) / (ex p + ex q + (ex r + ex s))) (dist (ct2 r s) (ct2 p q) ^ 2)
  · rw [dist_eq_norm', nsq]; /-> ⊢ ER p q r s = SS p q * SS r s * FF … ((ct2 p q - ct2 r s).ofLp 0 ^ 2 + (ct2 p q - ct2 r s).ofLp 1 ^ 2 + (ct2 p q - ct2 r s).ofLp 2 ^ 2) -/ simp [ER, ct2, Finset.sum_range_succ]
lemma ortho (i j : Fin 22) (l : lab i = lab j) : bl SS (C2 i) (C2 j) = if i = j then 1 else 0 := by
  have N := F.2.2.2.2.2.2.2.2.2.2.1
  --> N : ∀ i < 22, 0 < nrm i
  have sy (u v) : bl SS u v = bl SS v u := by
    rw [bl, Finset.sum_comm]; refine seq' fun p _ => seq' fun q _ => ?_
    --> p : ℕ;  x✝¹ : p < M;  q : ℕ;  x✝ : q < M  ⊢ u q * v p * SS q p = v p * u q * SS p q
    simp only [SS, add_comm (ex q), mul_comm (ex q), sub_sq_comm (ce q _)]; /-> ⊢ u q * v p * (rexp (-(ex p * ex q / (ex p + ex q)) * ∑ x ∈ range 3, (ce p x - ce q x) ^ 2) * √(π / (ex p + ex q)) ^ 3) = v p * u q * (rexp (-(ex p * ex q / (ex p + ex q)) * ∑ k ∈ range 3, (ce p k - ce q k) ^ 2) * √(π / (ex p + ex q)) ^ 3) -/ ring
  have O (i) : i < 22 → ∀ j < i, lab j = lab i → bl SS (C1 i) (C1 j) = 0 := by
    induction i using Nat.strong_induction_on with | _ i ih
    --> ih : ∀ m < i, m < 22 → ∀ j < m, lab j = lab m → bl SS (C1 m) (C1 j) = 0
    intro hi j hj l
    --> l✝ : lab ↑i✝ = lab ↑j✝;  hi : i < 22;  j : ℕ;  hj : j < i;  l : lab j = lab i
    have e : C1 i = fun r => C0 i r-∑ k ∈ range i, (if lab k = lab i then bl SS (C0 i) (C1 k)/bl SS (C1 k) (C1 k) else 0)*C1 k r := by
      ext r; rw [C1]; /-> r : ℕ  ⊢ C0 i r - ∑ j ∈ range i, (if lab j = lab i then (∑ p ∈ range M, ∑ q ∈ range M, C0 i p * C1 j q * SS p q) / ∑ p ∈ range M, ∑ q ∈ range M, C1 j p * C1 j q * SS p q else 0) * C1 j r = … -/ first | rfl | (congr 1; rw [← Finset.sum_attach (range i)]; rfl) | (rw [Finset.sum_range]; rfl)
    have lin (u c v : ℕ → ℝ) : bl SS (fun r => u r-∑ k ∈ range i, c k*C1 k r) v = bl SS u v-∑ k ∈ range i, c k*bl SS (C1 k) v := by
      simp only [bl, sub_mul, Finset.sum_sub_distrib, Finset.sum_mul, Finset.mul_sum, mul_assoc, Finset.sum_comm (s := range i) (t := range M)]
    rw [e, lin, Finset.sum_eq_single_of_mem j (by simpa), if_pos l, div_mul_cancel₀ _ (by exact (N j (by omega)).ne'), sub_self]
    --> ⊢ ∀ b ∈ range i, b ≠ j → (if lab b = lab i then bl SS (C0 i) (C1 b) / bl SS (C1 b) (C1 b) else 0) * bl SS (C1 b) (C1 j) = 0
    intro k hk n; rw [Finset.mem_range] at hk
    --> k : ℕ;  hk : k < i;  n : k ≠ j
    --> ⊢ (if lab k = lab i then bl SS (C0 i) (C1 k) / bl SS (C1 k) (C1 k) else 0) * bl SS (C1 k) (C1 j) = 0
    split_ifs with m
    --> m : lab k = lab i  ⊢ bl SS (C0 i) (C1 k) / bl SS (C1 k) (C1 k) * bl SS (C1 k) (C1 j) = 0
    · rcases n.lt_or_gt with n|n
      --> n : k < j
      · rw [sy _ (C1 j), ih j hj (by omega) k n (by omega), mul_zero]
      --> n : j < k
      · rw [ih k hk (by omega) j n (by omega), mul_zero]
    --> m : ¬lab k = lab i  ⊢ 0 * bl SS (C1 k) (C1 j) = 0
    · simp
  have : bl SS (C2 i) (C2 j) = bl SS (C1 i) (C1 j)/(√(nrm i)*√(nrm j)) := by
    simp only [bl, C2, Finset.sum_div]; /-> ⊢ ∑ p ∈ range M, ∑ q ∈ range M, C1 (↑i) p / √(nrm ↑i) * (C1 (↑j) q / √(nrm ↑j)) * SS p q = ∑ x ∈ range M, ∑ i_1 ∈ range M, C1 (↑i) x * C1 (↑j) i_1 * SS x i_1 / (√(nrm ↑i) * √(nrm ↑j)) -/ exact seq' fun _ _ => seq' fun _ _ => by ring
  rw [this]; rcases lt_trichotomy i j with h|rfl|h
  --> h : i < j  ⊢ bl SS (C1 ↑i) (C1 ↑j) / (√(nrm ↑i) * √(nrm ↑j)) = if i = j then 1 else 0
  · rw [sy, O j j.2 i h l]; /-> ⊢ 0 / (√(nrm ↑i) * √(nrm ↑j)) = if i = j then 1 else 0 -/ simp [h.ne]
  --> l : lab ↑i = lab ↑i;  this : bl SS (C2 ↑i) (C2 ↑i) = bl SS (C1 ↑i) (C1 ↑i) / (√(nrm ↑i) * √(nrm ↑i))
  --> ⊢ bl SS (C1 ↑i) (C1 ↑i) / (√(nrm ↑i) * √(nrm ↑i)) = if i = i then 1 else 0
  · rw [if_pos rfl, mul_self_sqrt (N i i.2).le]; /-> ⊢ bl SS (C1 ↑i) (C1 ↑i) / nrm ↑i = 1 -/ exact div_self (N i i.2).ne'
  --> h : j < i  ⊢ bl SS (C1 ↑i) (C1 ↑j) / (√(nrm ↑i) * √(nrm ↑j)) = if i = j then 1 else 0
  · rw [O i i.2 j h l.symm]; simp [h.ne']
end
noncomputable def Numerics.«Ee» : ℝ := (∑ «p» ∈ Finset.range Numerics.«M», (∑ «q» ∈ Finset.range Numerics.«M», (∑ «r» ∈ Finset.range Numerics.«M», (∑ «s» ∈ Finset.range Numerics.«M», ((((Numerics.«rho» «p» «q») * (Numerics.«rho» «r» «s»)) - (∑ «l» ∈ Finset.range (4 : ℕ), ((Numerics.«DD» «l» «p» «s») * (Numerics.«DD» «l» «q» «r»)))) * (Numerics.«ER» «p» «q» «r» «s»))))))
section
variable {n : ℕ}
open Equiv (Perm)
def wt (σ : Perm (Fin n)) : ℝ := if ∀ i, lab (σ i) = lab i then ((Perm.sign σ : ℤ) : ℝ) else 0
lemma wt_l {σ : Perm (Fin n)} (h : wt σ ≠ 0) : ∀ i, lab (σ i) = lab i := (ite_ne_right_iff.1 h).1
lemma lab_sw {i j : Fin n} (l : lab i = lab j) (k) : lab (Equiv.swap i j k) = lab k := by rw [Equiv.swap_apply_def]; /-> ⊢ lab ↑(if k = i then j else if k = j then i else k) = lab ↑k -/ grind
lemma wt_sw (σ : Perm (Fin n)) {i j : Fin n} (e : i ≠ j) (l : lab i = lab j) : wt (σ*Equiv.swap i j) = -wt σ := by
  have : (∀ k, lab ((σ*Equiv.swap i j) k) = lab k) ↔ ∀ k, lab (σ k) = lab k := (Equiv.swap i j).forall_congr fun k => by rw [lab_sw l]; /-> k : Fin n  ⊢ lab ↑((σ * Equiv.swap i j) k) = lab ↑k ↔ lab ↑(σ ((Equiv.swap i j) k)) = lab ↑k -/ rfl
  simp only [wt, this]; /-> ⊢ (if ∀ (k : Fin n), lab ↑(σ k) = lab ↑k then ↑↑(Perm.sign (σ * Equiv.swap i j)) else 0) = -if ∀ (i : Fin n), lab ↑(σ i) = lab ↑i then ↑↑(Perm.sign σ) else 0 -/ split_ifs <;> simp [e]
def Ps (n : ℕ) (x : Fin n → Space) := ∑ σ : Perm (Fin n), wt σ*∏ i, orb (σ i) (x i)
def Zn (n : ℕ) := ∑ σ : Perm (Fin n), wt σ^2
lemma Zn_p (n) : 0 < Zn n := Finset.sum_pos' (fun _ _ => sq_nonneg _) ⟨1, by simp [wt]⟩
lemma Ps_s (n k) : ContDiff ℝ k (Ps n) := ContDiff.sum fun σ _ => contDiff_const.mul (contDiff_prod fun i _ => (orb_s ..).comp fp)
lemma Ps_a (i j : Fin n) (e : i ≠ j) (l : lab i = lab j) (x) : Ps n (x ∘ Equiv.swap i j) = -Ps n x := by
  rw [Ps, ← Equiv.sum_comp (Equiv.mulRight (Equiv.swap i j)), Ps, ← Finset.sum_neg_distrib]
  --> ⊢ ∑ i_1, wt ((Equiv.mulRight (Equiv.swap i j)) i_1) * ∏ i_2, orb (↑(((Equiv.mulRight (Equiv.swap i j)) i_1) i_2)) ((x ∘ ⇑(Equiv.swap i j)) i_2) = ∑ x_1, -(wt x_1 * ∏ i, orb (↑(x_1 i)) (x i))
  refine Finset.sum_congr rfl fun σ _ => ?_
  --> σ : Perm (Fin n);  x✝ : σ ∈ Finset.univ
  --> ⊢ wt ((Equiv.mulRight (Equiv.swap i j)) σ) * ∏ i_1, orb (↑(((Equiv.mulRight (Equiv.swap i j)) σ) i_1)) ((x ∘ ⇑(Equiv.swap i j)) i_1) = -(wt σ * ∏ i, orb (↑(σ i)) (x i))
  rw [← Equiv.prod_comp (Equiv.swap i j) fun i => orb (σ i) (x i)]; /-> ⊢ … = -(wt σ * ∏ i_1, orb (↑(σ ((Equiv.swap i j) i_1))) (x ((Equiv.swap i j) i_1))) -/ simp [wt_sw σ e l]
def rest (s : Finset (Fin n)) (σ : Perm (Fin n)) (x : Fin n → Space) := ∏ l ∈ sᶜ, orb (σ l) (x l)
lemma Ps_1 (i x) : Ps n x = ∑ σ : Perm (Fin n), wt σ*(orb (σ i) (x i)*rest {i} σ x) := Finset.sum_congr rfl fun σ _ => by rw [Fintype.prod_eq_mul_prod_compl i]; /-> ⊢ wt σ * (orb (↑(σ i)) (x i) * ∏ i ∈ {i}ᶜ, orb (↑(σ i)) (x i)) = wt σ * (orb (↑(σ i)) (x i) * rest {i} σ x) -/ rfl
lemma Ps_2 {i j} (e : i ≠ j) (x) : Ps n x = ∑ σ : Perm (Fin n), wt σ*(orb (σ i) (x i)*orb (σ j) (x j)*rest {i,j} σ x) := Finset.sum_congr rfl fun σ _ => by rw [← Finset.prod_mul_prod_compl {i,j}, Finset.prod_pair e]; /-> ⊢ wt σ * (orb (↑(σ i)) (x i) * orb (↑(σ j)) (x j) * ∏ i ∈ {i, j}ᶜ, orb (↑(σ i)) (x i)) = wt σ * (orb (↑(σ i)) (x i) * orb (↑(σ j)) (x j) * rest {i, j} σ x) -/ rfl
lemma Ps_d (i x v) : fderiv ℝ (Ps n) x (Pi.single i v) = ∑ σ : Perm (Fin n), wt σ*(fderiv ℝ (orb (σ i)) (x i) v*rest {i} σ x) := by
  have a := dup (Ps_s n 1) x i (x i) v
  --> a : (fderiv ℝ (fun y => Ps n (update x i y)) (x i)) v = (fderiv ℝ (Ps n) (update x i (x i))) (Pi.single i v)
  have r (σ y) : rest {i} σ (update x i y) = rest {i} σ x := Finset.prod_congr rfl fun l h => by rw [update_of_ne (by simpa using h)]
  simp only [update_eq_self, Ps_1 i, r, update_self] at a
  --> a : (fderiv ℝ (fun y => ∑ x_1, wt x_1 * (orb (↑(x_1 i)) y * rest {i} x_1 x)) (x i)) v = (fderiv ℝ (Ps n) x) (Pi.single i v)
  rw [← a, (HasFDerivAt.fun_sum fun (σ : Perm (Fin n)) _ => (((orb_s (σ i) 1).differentiable one_ne_zero (x i)).hasFDerivAt.mul_const (rest {i} σ x)).const_mul (wt σ)).fderiv]
  --> ⊢ (∑ i_1, wt i_1 • rest {i} i_1 x • fderiv ℝ (orb ↑(i_1 i)) (x i)) v = …
  simp [mul_comm]
lemma wsum (f : Perm (Fin n) → ℝ) (c) (h : ∀ σ : Perm (Fin n), (∀ i, lab (σ i) = lab i) → f σ = c) : Zn n*c = ∑ σ : Perm (Fin n), wt σ^2*f σ := by
  rw [Zn, Finset.sum_mul]; refine Finset.sum_congr rfl fun σ _ => ?_
  --> σ : Perm (Fin n);  x✝ : σ ∈ Finset.univ  ⊢ wt σ ^ 2 * c = wt σ ^ 2 * f σ
  by_cases z : wt σ = 0
  --> z : wt σ = 0
  · simp [z]
  --> z : ¬wt σ = 0
  · rw [h σ (wt_l z)]
lemma lab_c {i j} (h : lab i = lab j) : chg i = chg j ∧ mas i = mas j := by
  have : i < 16 ↔ j < 16 := by unfold lab at h; /-> h : (if i < 8 then 0 else if i < 16 then 1 else if i < 19 then 2 else 3) = if j < 8 then 0 else if j < 16 then 1 else if j < 19 then 2 else 3 -/ split_ifs at h <;> omega
  simp only [chg, mas, this, and_self]
variable (F : Facts) (hn : n ≤ 22)
include F hn
lemma slater (s : Finset (Fin n)) (f : Perm (Fin n) → (Fin n → Space) → ℝ) (W : (Fin n → Space) → ℝ) (v : Perm (Fin n) → Perm (Fin n) → ℝ) (r : Perm (Fin n) → ℝ) (h : ∀ σ τ, HI (fun x => f σ x*f τ x*W x*∏ l ∈ sᶜ, orb (σ l) (x l)*orb (τ l) (x l)) (v σ τ*∏ l ∈ sᶜ, bl SS (C2 (σ l)) (C2 (τ l)))) (k : ∀ σ, wt σ ≠ 0 → ∑ τ : Perm (Fin n) with ∀ l ∈ sᶜ, σ l = τ l, wt τ*v σ τ = wt σ*r σ) : HI (fun x => (∑ σ : Perm (Fin n), wt σ*(f σ x*rest s σ x))^2*W x) (∑ σ : Perm (Fin n), wt σ^2*r σ) := by
  refine (HI.sum .univ fun σ _ => HI.sum .univ fun τ _ => (h σ τ).mul (wt σ*wt τ)).cg (fun x => ?_) (Finset.sum_congr rfl fun σ _ => ?_)
  --> x : Fin n → Space
  --> ⊢ … = ∑ i, ∑ i_1, wt i * wt i_1 * (f i x * f i_1 x * W x * ∏ l ∈ sᶜ, orb (↑(i l)) (x l) * orb (↑(i_1 l)) (x l))
  · rw [sq, Finset.sum_mul_sum]; simp only [Finset.sum_mul, rest, Finset.prod_mul_distrib]
    --> ⊢ ∑ x_1, ∑ i, wt x_1 * (f x_1 x * ∏ l ∈ sᶜ, orb (↑(x_1 l)) (x l)) * (wt i * (f i x * ∏ l ∈ sᶜ, orb (↑(i l)) (x l))) * W x = ∑ x_1, ∑ x_2, wt x_1 * wt x_2 * (f x_1 x * f x_2 x * W x * ((∏ x_3 ∈ sᶜ, orb (↑(x_1 x_3)) (x x_3)) * ∏ x_3 ∈ sᶜ, orb (↑(x_2 x_3)) (x x_3)))
    exact Finset.sum_congr rfl fun _ _ => Finset.sum_congr rfl fun _ _ => by ring
  --> σ : Perm (Fin n);  x✝ : σ ∈ Finset.univ
  --> ⊢ wt σ ^ 2 * r σ = ∑ i, wt σ * wt i * (v σ i * ∏ l ∈ sᶜ, bl SS (C2 ↑(σ l)) (C2 ↑(i l)))
  by_cases a : wt σ = 0
  --> a : wt σ = 0
  · simp [a]
  --> a : ¬wt σ = 0
  rw [sq, mul_assoc, ← k σ a, Finset.sum_filter, Finset.mul_sum]; refine Finset.sum_congr rfl fun τ _ => ?_
  --> τ : Perm (Fin n);  x✝ : τ ∈ Finset.univ
  --> ⊢ (wt σ * if ∀ l ∈ sᶜ, σ l = τ l then wt τ * v σ τ else 0) = wt σ * wt τ * (v σ τ * ∏ l ∈ sᶜ, bl SS (C2 ↑(σ l)) (C2 ↑(τ l)))
  by_cases b : wt τ = 0
  --> b : wt τ = 0
  · simp [b]
  --> b : ¬wt τ = 0
  simp only [fun l => ortho F ⟨σ l, (σ l).2.trans_le hn⟩ ⟨τ l, (τ l).2.trans_le hn⟩ ((wt_l a l).trans (wt_l b l).symm), Fin.mk.injEq, Fin.val_inj, Finset.prod_boole]
  --> ⊢ … = wt σ * wt τ * (v σ τ * if ∀ i ∈ sᶜ, σ i = τ i then 1 else 0)
  split_ifs <;> ring
lemma sl1 (i : Fin n) (f : ℕ → Space → ℝ) (W : Space → ℝ) (v : ℕ → ℕ → ℝ) (h : ∀ a b, HI (fun x => f a x*f b x*W x) (v a b)) : HI (fun x => (∑ σ : Perm (Fin n), wt σ*(f (σ i) (x i)*rest {i} σ x))^2*W (x i)) (∑ σ : Perm (Fin n), wt σ^2*v (σ i) (σ i)) := by
  refine slater F hn {i} (fun σ x => f (σ i) (x i)) _ (fun σ τ => v (σ i) (τ i)) _ (fun σ τ => HI.pi1 (fun l => o_S F (σ l) (τ l)) (h _ _) i) fun σ _ => Finset.sum_eq_single_of_mem σ (by simp) fun τ a b => (b ?_).elim
  --> σ : Perm (Fin n);  x✝ : wt σ ≠ 0;  τ : Perm (Fin n);  a : τ ∈ {τ | ∀ l ∈ {i}ᶜ, σ l = τ l};  b : τ ≠ σ
  --> ⊢ τ = σ
  simp at a; refine Equiv.ext fun l => ?_
  --> a : ∀ (l : Fin n), ¬l = i → σ l = τ l;  l : Fin n  ⊢ τ l = σ l
  obtain ⟨k,e⟩ := σ.surjective (τ i)
  --> k : Fin n;  e : σ k = τ i
  have : τ k = τ i → k = i := fun h => τ.injective h
  skip; clear h b; grind
lemma sl1s (c : ℕ → ℝ) (hc : ∀ i j, lab i = lab j → c i = c j) (f : ℕ → Space → ℝ) (W : Space → ℝ) (v : ℕ → ℕ → ℝ) (h : ∀ a b, HI (fun x => f a x*f b x*W x) (v a b)) : HI (fun x => ∑ i : Fin n, c i*((∑ σ : Perm (Fin n), wt σ*(f (σ i) (x i)*rest {i} σ x))^2*W (x i))) (Zn n*∑ i ∈ range n, c i*v i i) := by
  refine (HI.sum .univ fun i _ => (sl1 F hn i f W v h).mul (c i)).cg (fun _ => rfl) ?_
  --> ⊢ Zn n * ∑ i ∈ range n, c i * v i i = ∑ i, c ↑i * ∑ σ, wt σ ^ 2 * v ↑(σ i) ↑(σ i)
  rw [wsum (fun σ => ∑ i : Fin n, c i*v (σ i) (σ i)) _ fun σ l => by symm; rw [Finset.sum_range, ← Equiv.sum_comp σ]; /-> σ : Perm (Fin n);  l : ∀ (i : Fin n), lab ↑(σ i) = lab ↑i  ⊢ ∑ i, c ↑(σ i) * v ↑(σ i) ↑(σ i) = ∑ i, c ↑i * v ↑(σ i) ↑(σ i) -/ simp only [hc _ _ (l _)]]
  --> ⊢ ∑ σ, wt σ ^ 2 * ∑ i, c ↑i * v ↑(σ i) ↑(σ i) = ∑ i, c ↑i * ∑ σ, wt σ ^ 2 * v ↑(σ i) ↑(σ i)
  simp only [Finset.mul_sum]; rw [Finset.sum_comm]; /-> ⊢ ∑ y, ∑ x, wt x ^ 2 * (c ↑y * v ↑(x y) ↑(x y)) = ∑ x, ∑ i, c ↑x * (wt i ^ 2 * v ↑(i x) ↑(i x)) -/ simp only [mul_left_comm]
def JK (a b : ℕ) := E4 a a b b-if lab a = lab b then E4 a b b a else 0
lemma sl2 (i j : Fin n) : HI (fun x => Ps n x^2*(dist (x i) (x j))⁻¹) (∑ σ : Perm (Fin n), wt σ^2*JK (σ i) (σ j)) := by
  by_cases e : i = j
  --> e : i = j
  · simp [e, JK, HI]
  --> e : ¬i = j
  simp only [Ps_2 e]
  --> ⊢ HI (fun x => (∑ σ, wt σ * (orb (↑(σ i)) (x i) * orb (↑(σ j)) (x j) * rest {i, j} σ x)) ^ 2 * (dist (x i) (x j))⁻¹) (∑ σ, wt σ ^ 2 * JK ↑(σ i) ↑(σ j))
  refine slater F hn {i,j} (fun σ x => orb (σ i) (x i)*orb (σ j) (x j)) _ (fun σ τ => E4 (σ i) (τ i) (σ j) (τ j)) _ (fun σ τ => (HI.pi2 (fun l => o_S F (σ l) (τ l)) (o_E F (σ i) (τ i) (σ j) (τ j)) i j e).cg (fun x => by dsimp only; ring) rfl) fun σ a => ?_
  --> σ : Perm (Fin n);  a : wt σ ≠ 0
  --> ⊢ ∑ τ with ∀ l ∈ {i, j}ᶜ, σ l = τ l, wt τ * E4 ↑(σ i) ↑(τ i) ↑(σ j) ↑(τ j) = wt σ * JK ↑(σ i) ↑(σ j)
  rw [Finset.sum_eq_add_of_mem σ (σ*Equiv.swap i j) (by simp) (by simp +contextual [Equiv.swap_apply_def]) (by simpa using e)]
  --> ⊢ wt σ * E4 ↑(σ i) ↑(σ i) ↑(σ j) ↑(σ j) + wt (σ * Equiv.swap i j) * E4 ↑(σ i) ↑((σ * Equiv.swap i j) i) ↑(σ j) ↑((σ * Equiv.swap i j) j) = wt σ * JK ↑(σ i) ↑(σ j)
  · simp only [JK, wt_l a]; split_ifs with l
    --> l : lab ↑i = lab ↑j  ⊢ … = wt σ * (E4 ↑(σ i) ↑(σ i) ↑(σ j) ↑(σ j) - E4 ↑(σ i) ↑(σ j) ↑(σ j) ↑(σ i))
    · simp [wt_sw σ e l]; /-> ⊢ … + -(wt σ * E4 ↑(σ i) ↑(σ j) ↑(σ j) ↑(σ i)) = … -/ ring
    --> l : ¬lab ↑i = lab ↑j  ⊢ … = wt σ * (E4 ↑(σ i) ↑(σ i) ↑(σ j) ↑(σ j) - 0)
    · have : wt (σ*Equiv.swap i j) = 0 := if_neg fun h => l (by simpa [wt_l a] using h j)
      simp [this]
  --> ⊢ ∀ c ∈ {τ | ∀ l ∈ {i, j}ᶜ, σ l = τ l}, c ≠ σ ∧ c ≠ σ * Equiv.swap i j → wt c * E4 ↑(σ i) ↑(c i) ↑(σ j) ↑(c j) = 0
  rintro τ h ⟨p,q⟩; exfalso; simp at h
  --> τ : Perm (Fin n);  p : τ ≠ σ;  q : τ ≠ σ * Equiv.swap i j
  --> h : ∀ (l : Fin n), ¬l = i → ¬l = j → σ l = τ l  ⊢ False
  have u (l) (m : l = i ∨ l = j) : τ l = σ i ∨ τ l = σ j := by
    obtain ⟨k,e⟩ := σ.surjective (τ l)
    --> k : Fin n;  e : σ k = τ l
    have : τ k = τ l → k = l := fun h => τ.injective h
    skip; grind
  have := τ.injective.ne e
  --> this : τ i ≠ τ j
  have u1 := u i (.inl rfl); have u2 := u j (.inr rfl); clear u
  --> u1 : τ i = σ i ∨ τ i = σ j;  u2 : τ j = σ i ∨ τ j = σ j
  rcases u1 with u1|u1
  --> u1 : τ i = σ i
  · exact p (Equiv.ext fun l => by grind)
  --> u1 : τ i = σ j
  · exact q (Equiv.ext fun l => by rw [Perm.mul_apply, Equiv.swap_apply_def]; /-> l : Fin n  ⊢ τ l = σ (if l = i then j else if l = j then i else l) -/ grind)
lemma sl2s : HI (fun x => ∑ i : Fin n, ∑ j : Fin n, chg i*chg j*(Ps n x^2*(dist (x i) (x j))⁻¹)) (Zn n*∑ i ∈ range n, ∑ j ∈ range n, chg i*chg j*JK i j) := by
  refine (HI.sum .univ fun i _ => HI.sum .univ fun j _ => (sl2 F hn i j).mul (chg i*chg j)).cg (fun _ => rfl) ?_
  --> ⊢ Zn n * … = ∑ i, ∑ i_1, chg ↑i * chg ↑i_1 * ∑ σ, wt σ ^ 2 * JK ↑(σ i) ↑(σ i_1)
  rw [wsum (fun σ => ∑ i : Fin n, ∑ j : Fin n, chg i*chg j*JK (σ i) (σ j)) _ fun σ l => by simp only [Finset.sum_range]; /-> σ : Perm (Fin n);  l : ∀ (i : Fin n), lab ↑(σ i) = lab ↑i  ⊢ ∑ i, ∑ j, chg ↑i * chg ↑j * JK ↑(σ i) ↑(σ j) = ∑ i, ∑ i_1, chg ↑i * chg ↑i_1 * JK ↑i ↑i_1 -/ exact Fintype.sum_equiv σ _ _ fun i => Fintype.sum_equiv σ _ _ fun j => by simp only [(lab_c (l _)).1]]
  --> ⊢ ∑ σ, wt σ ^ 2 * ∑ i, ∑ j, chg ↑i * chg ↑j * JK ↑(σ i) ↑(σ j) = …
  simp only [Finset.mul_sum, Finset.sum_comm (γ := Perm (Fin n)) (α := Fin n), mul_left_comm (wt _^2) (chg _*chg _)]
lemma slN (i : Fin n) : HI (fun x => Ps n x^2) (Zn n) :=
  (sl1 F hn i orb (fun _ => 1) _ fun a b => (o_S F a b).cg (by simp) rfl).cg (fun x => by rw [← Ps_1, mul_one]) (Finset.sum_congr rfl fun σ _ => by rw [ortho F ⟨σ i, (σ i).2.trans_le hn⟩ ⟨σ i, (σ i).2.trans_le hn⟩ rfl]; /-> ⊢ wt σ ^ 2 = wt σ ^ 2 * if ⟨↑(σ i), ⋯⟩ = ⟨↑(σ i), ⋯⟩ then 1 else 0 -/ simp)
end
attribute [irreducible] Zn
lemma Ee_eq : Ee = ∑ i ∈ range 22, ∑ j ∈ range 22, chg i*chg j*JK i j := by
  have a (p q r s) : ∑ l ∈ range 4, DD l p s*DD l q r = ∑ i ∈ range 22, ∑ j ∈ range 22, (if lab i = lab j then 1 else 0)*(chg i*C2 i p*C2 i s*(chg j*C2 j q*C2 j r)) := by
    simp only [DD, Finset.sum_mul_sum, Finset.sum_comm (s := range 4) (t := range 22)]
    --> ⊢ (∑ x ∈ range 22, ∑ y ∈ range 22, ∑ x_1 ∈ range 4, (if lab x = x_1 then chg x * C2 x p * C2 x s else 0) * if lab y = x_1 then chg y * C2 y q * C2 y r else 0) = …
    refine seq' fun i _ => seq' fun j _ => ?_
    --> i : ℕ;  x✝¹ : i < 22;  j : ℕ;  x✝ : j < 22
    --> ⊢ (∑ x ∈ range 4, (if lab i = x then chg i * C2 i p * C2 i s else 0) * if lab j = x then chg j * C2 j q * C2 j r else 0) = …
    simp [show lab j < 4 by unfold lab; /-> ⊢ (if j < 8 then 0 else if j < 16 then 1 else if j < 19 then 2 else 3) < 4 -/ split_ifs <;> omega]
  have b (i j) : JK i j = E4 i i j j-(if lab i = lab j then 1 else 0)*E4 i j j i := by simp [JK]
  simp only [Ee, a, rho, Finset.sum_mul_sum]
  --> ⊢ ∑ x ∈ range M, ∑ x_1 ∈ range M, ∑ x_2 ∈ range M, ∑ x_3 ∈ range M, (∑ i ∈ range 22, ∑ j ∈ range 22, chg i * C2 i x * C2 i x_1 * (chg j * C2 j x_2 * C2 j x_3) - ∑ i ∈ range 22, ∑ j ∈ range 22, (if lab i = lab j then 1 else 0) * (chg i * C2 i x * C2 i x_3 * (chg j * C2 j x_1 * C2 j x_2))) * ER x x_1 x_2 x_3 = …
  simp only [b, E4, bl, Finset.mul_sum, Finset.sum_mul, ← Finset.sum_sub_distrib, Finset.sum_comm (s := range 22) (t := range M)]
  iterate 6 refine seq' fun _ _ => ?_
  --> x✝¹¹ : ℕ;  x✝¹⁰ : x✝¹¹ < M;  x✝⁹ : ℕ;  x✝⁸ : x✝⁹ < M;  x✝⁷ : ℕ;  x✝⁶ : x✝⁷ < M;  x✝⁵ : ℕ
  --> x✝⁴ : x✝⁵ < M;  x✝³ : ℕ;  x✝² : x✝³ < 22;  x✝¹ : ℕ;  x✝ : x✝¹ < 22  ⊢ (long)
  ring
lemma vari (B : BddBelow (particles.energy '' {ψ | particles.IsState ψ})) (ψ) (h : ContDiff ℝ (⊤:ℕ∞) ψ) (A : particles.Allowed ψ) (I : Integrable fun x => ψ x^2) (p : 0 < ∫ x, ψ x^2) (J : Integrable (kinetic particles.mass ψ)) (K : Integrable fun x => particles.potential x*ψ x^2) : quantity ≤ particles.energy ψ/∫ x, ψ x^2 := by
  let b (x : Fin 22 → Space) := smoothTransition (1-∑ i, ‖x i‖^2)
  have bs : ContDiff ℝ (⊤:ℕ∞) b := smoothTransition.contDiff.comp (contDiff_const.sub (ContDiff.sum fun i _ => ContDiff.norm_sq ℝ fp))
  have b0 : b 0 = 1 := by simp [b]
  have b1 (x) : b x^2 ≤ 1 := pow_le_one₀ (smoothTransition.nonneg _) (smoothTransition.le_one _)
  have bc : HasCompactSupport b := .of_support_subset_isCompact (isCompact_closedBall 0 1) fun x hx => mem_closedBall_zero_iff.2 ((pi_norm_le_iff_of_nonneg zero_le_one).2 fun i => by
    --> x : Fin 22 → Space;  hx : x ∈ support b;  i : Fin 22  ⊢ ‖x i‖ ≤ 1
    by_contra! l; /-> l : 1 < ‖x i‖  ⊢ False -/ exact hx (smoothTransition.zero_of_nonpos (by nlinarith [Finset.single_le_sum (fun i _ => sq_nonneg ‖x i‖) (Finset.mem_univ i)])))
  have bw (t : ℝ) (x : Fin 22 → Space) (σ : Equiv.Perm (Fin 22)) : b (t • (x ∘ σ)) = b (t • x) := congrArg (fun s => smoothTransition (1-s)) (Equiv.sum_comp σ fun i => ‖t • x i‖^2)
  clear_value b
  let f (t : ℝ) (x) := b (t • x)*ψ x
  have fs (t) : ContDiff ℝ (⊤:ℕ∞) (f t) := (bs.comp fp).mul h
  have Q (t : ℝ) (t0 : t ≠ 0) (p : 0 < ∫ x, f t x^2) : quantity ≤ particles.energy (f t)/∫ x, f t x^2 := by
    obtain ⟨c,e⟩ : ∃ c : ℝ, c^2 = (∫ x, f t x^2)⁻¹ := ⟨_, sq_sqrt (by positivity)⟩
    refine csInf_le B ⟨fun x => c*f t x, ⟨contDiff_const.mul (fs t), ((bc.comp_smul t0).mul_right).mul_left, (all_eq _).2 fun i j a l x => by simp [f, bw, (all_eq _).1 A i j a l], ?_⟩, ?_⟩
    --> ⊢ ∫ (x : Fin 22 → Space), (fun x => c * f t x) x ^ 2 = 1
    · simp only [mul_pow c, integral_const_mul, e, inv_mul_cancel₀ p.ne']
    --> ⊢ (particles.energy fun x => c * f t x) = particles.energy (f t) / ∫ (x : Fin 22 → Space), f t x ^ 2
    · rw [div_eq_inv_mul, ← e]
      --> ⊢ (particles.energy fun x => c * f t x) = c ^ 2 * particles.energy (f t)
      simp only [Particles.energy, kinetic, fderiv_const_mul ((fs t).differentiable (by simp) _), ContinuousLinearMap.smul_apply, smul_eq_mul, mul_pow c, mul_div_assoc, ← Finset.mul_sum, mul_left_comm _ (c^2), ← mul_add, integral_const_mul]
  have c0 := bs.continuous; have c1 := bs.continuous_fderiv (by simp); have c2 := h.continuous; have c3 := h.continuous_fderiv (by simp)
  --> c0 : Continuous b;  c1 : Continuous (fderiv ℝ b);  c2 : Continuous ψ;  c3 : Continuous (fderiv ℝ ψ)
  have T1 : ContinuousAt (fun t => ∫ x, f t x^2) 0 := continuousAt_of_dominated (.of_forall fun t => Continuous.aestronglyMeasurable fp) (.of_forall fun t => .of_forall fun x => by rw [norm_of_nonneg (sq_nonneg _), mul_pow]; exact mul_le_of_le_one_left (sq_nonneg _) (b1 _)) I (.of_forall fun x => Continuous.continuousAt fp)
  have D (t x v) : fderiv ℝ (f t) x v = b (t • x)*fderiv ℝ ψ x v+t*fderiv ℝ b (t • x) v*ψ x := by
    have : HasFDerivAt (f t) _ x := ((bs.differentiable (by simp) _).hasFDerivAt.comp x ((hasFDerivAt_id x).const_smul t)).mul (h.differentiable (by simp) x).hasFDerivAt
    --> this : HasFDerivAt (f t) ((b ∘ (t • id)) x • fderiv ℝ ψ x + ψ x • fderiv ℝ b ((t • id) x) ∘SL (t • ContinuousLinearMap.id ℝ (Fin 22 → Space))) x
    rw [this.fderiv]; simp; /-> ⊢ ψ x * (t * (fderiv ℝ b (t • x)) v) = t * (fderiv ℝ b (t • x)) v * ψ x -/ ring
  obtain ⟨C,c⟩ := c1.bounded_above_of_compact_support (bc.fderiv ℝ)
  --> C : ℝ;  c : ∀ (x : Fin 22 → Space), ‖fderiv ℝ b x‖ ≤ C
  have m (i) : 0 < particles.mass i := by rw [mass_eq, mas]; /-> ⊢ 0 < if ↑i < 16 then 1 else 1836.15267 -/ split_ifs <;> norm_num
  have T2 : ContinuousAt (fun t => particles.energy (f t)) 0 := by
    have e (t x) : particles.potential x*f t x^2 = b (t • x)^2*(particles.potential x*ψ x^2) := by simp only [f]; /-> ⊢ particles.potential x * (b (t • x) * ψ x) ^ 2 = b (t • x) ^ 2 * (particles.potential x * ψ x ^ 2) -/ ring
    simp only [Particles.energy, kinetic, D, e]
    --> ⊢ ContinuousAt (fun t => ∫ (x : Fin 22 → Space), ∑ x_1, ∑ x_2, (b (t • x) * (fderiv ℝ ψ x) (Pi.single x_1 (EuclideanSpace.single x_2 1)) + t * (fderiv ℝ b (t • x)) (Pi.single x_1 (EuclideanSpace.single x_2 1)) * ψ x) ^ 2 / (2 * particles.mass x_1) + b (t • x) ^ 2 * (particles.potential x * ψ x ^ 2)) 0
    refine continuousAt_of_dominated (.of_forall fun t => (Continuous.aestronglyMeasurable fp).add ((Continuous.aestronglyMeasurable fp).mul K.1)) ?_ (((J.const_mul 2).fun_add (I.const_mul (∑ i, ∑ k, 2*(C*‖(Pi.single i (ee k) : Fin 22 → Space)‖)^2/(2*particles.mass i)))).fun_add K.norm) (.of_forall fun x => Continuous.continuousAt fp)
    --> ⊢ ∀ᶠ (x : ℝ) in nhds 0, ∀ᵐ (a : Fin 22 → Space), ‖∑ x_1, ∑ x_2, (b (x • a) * (fderiv ℝ ψ a) … + x * (fderiv ℝ b (x • a)) … * ψ a) ^ 2 / (2 * particles.mass x_1) + b (x • a) ^ 2 * (particles.potential a * ψ a ^ 2)‖ ≤ 2 * kinetic particles.mass ψ a + (∑ i, ∑ k, 2 * (C * ‖Pi.single i (ee k)‖) ^ 2 / (2 * particles.mass i)) * ψ a ^ 2 + ‖particles.potential a * ψ a ^ 2‖
    filter_upwards [Metric.closedBall_mem_nhds (0:ℝ) one_pos] with t ht
    --> t : ℝ;  ht : t ∈ Metric.closedBall 0 1
    --> ⊢ ∀ᵐ (a : Fin 22 → Space), ‖∑ x, ∑ x_1, (b (t • a) * (fderiv ℝ ψ a) (Pi.single x (EuclideanSpace.single x_1 1)) + t * (fderiv ℝ b (t • a)) (Pi.single x (EuclideanSpace.single x_1 1)) * ψ a) ^ 2 / (2 * particles.mass x) + b (t • a) ^ 2 * (particles.potential a * ψ a ^ 2)‖ ≤ …
    refine .of_forall fun x => norm_add_le_of_le ?_ ?_
    --> x : Fin 22 → Space
    --> ⊢ ‖∑ x_1, ∑ x_2, (b (t • x) * (fderiv ℝ ψ x) (Pi.single x_1 (EuclideanSpace.single x_2 1)) + t * (fderiv ℝ b (t • x)) (Pi.single x_1 (EuclideanSpace.single x_2 1)) * ψ x) ^ 2 / (2 * particles.mass x_1)‖ ≤ 2 * kinetic particles.mass ψ x + … * ψ x ^ 2
    · simp only [kinetic, Finset.mul_sum, Finset.sum_mul, ← Finset.sum_add_distrib, ee]
      --> ⊢ … ≤ ∑ x_1, ∑ x_2, (2 * ((fderiv ℝ ψ x) (Pi.single x_1 (EuclideanSpace.single x_2 1)) ^ 2 / (2 * particles.mass x_1)) + 2 * (C * ‖Pi.single x_1 (EuclideanSpace.single x_2 1)‖) ^ 2 / (2 * particles.mass x_1) * ψ x ^ 2)
      refine norm_sum_le_of_le _ fun i _ => norm_sum_le_of_le _ fun k _ => ?_
      --> i : Fin 22;  x✝¹ : i ∈ Finset.univ;  k : Fin 3;  x✝ : k ∈ Finset.univ
      --> ⊢ ‖(b (t • x) * (fderiv ℝ ψ x) (Pi.single i (EuclideanSpace.single k 1)) + t * (fderiv ℝ b (t • x)) (Pi.single i (EuclideanSpace.single k 1)) * ψ x) ^ 2 / (2 * particles.mass i)‖ ≤ 2 * ((fderiv ℝ ψ x) (Pi.single i (EuclideanSpace.single k 1)) ^ 2 / (2 * particles.mass i)) + 2 * (C * ‖Pi.single i (EuclideanSpace.single k 1)‖) ^ 2 / (2 * particles.mass i) * ψ x ^ 2
      generalize (Pi.single i (EuclideanSpace.single k 1) : Fin 22 → Space) = v
      --> v : Fin 22 → Space
      --> ⊢ ‖(b (t • x) * (fderiv ℝ ψ x) v + t * (fderiv ℝ b (t • x)) v * ψ x) ^ 2 / (2 * particles.mass i)‖ ≤ 2 * ((fderiv ℝ ψ x) v ^ 2 / (2 * particles.mass i)) + 2 * (C * ‖v‖) ^ 2 / (2 * particles.mass i) * ψ x ^ 2
      have := m i
      --> this : 0 < particles.mass i
      have u := pow_le_pow_left₀ (norm_nonneg _) (norm_mul_le_of_le (mem_closedBall_zero_iff.1 ht) (ContinuousLinearMap.le_of_opNorm_le _ (c (t • x)) v)) 2
      --> u : ‖t * (fderiv ℝ b (t • x)) v‖ ^ 2 ≤ (1 * (C * ‖v‖)) ^ 2
      rw [norm_eq_abs, sq_abs] at u
      --> u : (t * (fderiv ℝ b (t • x)) v) ^ 2 ≤ (1 * (C * ‖v‖)) ^ 2
      rw [norm_of_nonneg (by positivity), ← mul_div_assoc, div_mul_eq_mul_div, ← add_div]; gcongr ?_/_
      --> ⊢ … ≤ 2 * (fderiv ℝ ψ x) v ^ 2 + 2 * (C * ‖v‖) ^ 2 * ψ x ^ 2
      linarith only [mul_le_mul_of_nonneg_right u (sq_nonneg (ψ x)), mul_le_mul_of_nonneg_right (b1 (t • x)) (sq_nonneg (fderiv ℝ ψ x v)), sq_nonneg (b (t • x)*fderiv ℝ ψ x v-t*fderiv ℝ b (t • x) v*ψ x)]
    --> x : Fin 22 → Space
    --> ⊢ ‖b (t • x) ^ 2 * (particles.potential x * ψ x ^ 2)‖ ≤ ‖particles.potential x * ψ x ^ 2‖
    · rw [norm_mul, norm_of_nonneg (sq_nonneg _)]; /-> ⊢ b (t • x) ^ 2 * ‖particles.potential x * ψ x ^ 2‖ ≤ ‖particles.potential x * ψ x ^ 2‖ -/ exact mul_le_of_le_one_left (norm_nonneg _) (b1 _)
  have f0 : f 0 = ψ := by simp [f,b0]
  rw [← f0] at p ⊢
  --> p : 0 < ∫ (x : Fin 22 → Space), f 0 x ^ 2
  --> ⊢ quantity ≤ particles.energy (f 0) / ∫ (x : Fin 22 → Space), f 0 x ^ 2
  refine ge_of_tendsto (x := nhdsWithin (0:ℝ) {0}ᶜ) ((T2.div T1 p.ne').tendsto.mono_left nhdsWithin_le_nhds) (eventually_nhdsWithin_iff.2 ((T1.tendsto.eventually_const_lt p).mono fun t a b => Q t b a))
lemma upperB (F : Facts) (B : BddBelow (particles.energy '' {ψ | particles.IsState ψ})) : quantity ≤ Ek+5*En 0.004 2.831+5*En (-0.004) (-2.763)+Ee/2+25/5.594 := by
  have N := slN F le_rfl 0
  --> N : HI (fun x => Ps 22 x ^ 2) (Zn 22)
  have V (u z) := sl1s F le_rfl chg (fun _ _ l => (lab_c l).1) orb _ _ (o_N F u z)
  --> V : ∀ (u z : ℝ), HI (fun x => ∑ i, chg ↑i * ((∑ σ, wt σ * (orb (↑(σ i)) (x i) * rest {i} σ x)) ^ 2 * (dist (x i) !₂[u, 0, z])⁻¹)) (Zn 22 * ∑ i ∈ range 22, chg i * bl (fun x1 x2 => NU x1 x2 u z) (C2 i) (C2 i))
  simp only [← Ps_1] at V
  --> V : ∀ (u z : ℝ), HI (fun x => ∑ x_1, chg ↑x_1 * (Ps 22 x ^ 2 * (dist (x x_1) !₂[u, 0, z])⁻¹)) …
  have T : HI (kinetic particles.mass (Ps 22)) (Zn 22*Ek) := by
    refine (HI.sum .univ fun (k : Fin 3) _ => sl1s F le_rfl (fun i => (2*mas i)⁻¹) (fun _ _ l => by rw [(lab_c l).2]) (fun a x => fderiv ℝ (orb a) x (ee k)) (fun _ => 1) _ fun a b => (o_T F k a b).cg (by simp) rfl).cg (fun x => ?_) ?_
    --> x : Fin 22 → Space
    --> ⊢ kinetic particles.mass (Ps 22) x = ∑ i, ∑ i_1, (2 * mas ↑i_1)⁻¹ * ((∑ σ, wt σ * ((fderiv ℝ (orb ↑(σ i_1)) (x i_1)) (ee i) * rest {i_1} σ x)) ^ 2 * 1)
    · rw [kinetic, Finset.sum_comm]; /-> ⊢ ∑ y, ∑ x_1, (fderiv ℝ (Ps 22) x) (Pi.single x_1 (EuclideanSpace.single y 1)) ^ 2 / (2 * particles.mass x_1) = … -/ simp only [Ps_d, mass_eq, ee, mul_one, div_eq_inv_mul]
    --> ⊢ Zn 22 * Ek = ∑ i, Zn 22 * ∑ i_1 ∈ range 22, (2 * mas i_1)⁻¹ * bl (fun x1 x2 => TT x1 x2 ↑i) (C2 i_1) (C2 i_1)
    · rw [Ek, Finset.sum_comm, Finset.sum_range, Finset.mul_sum]; /-> ⊢ ∑ i, Zn 22 * ∑ x ∈ range 22, (∑ p ∈ range M, ∑ q ∈ range M, C2 x p * C2 x q * TT p q ↑i) / (2 * mas x) = … -/ simp only [bl, div_eq_inv_mul]
  have P : HI (fun x => particles.potential x*Ps 22 x^2) (Zn 22*(5*En 0.004 2.831+5*En (-0.004) (-2.763)+Ee/2+25/dist nA nB)) := by
    refine (((((sl2s F le_rfl).mul (1/2)).add ((V 0.004 2.831).mul 5)).add ((V (-0.004) (-2.763)).mul 5)).add (N.mul (25/dist nA nB))).cg (fun x => ?_) ?_
    --> x : Fin 22 → Space
    --> ⊢ particles.potential x * Ps 22 x ^ 2 = 1 / 2 * ∑ i, ∑ j, chg ↑i * chg ↑j * (Ps 22 x ^ 2 * (dist (x i) (x j))⁻¹) + 5 * ∑ x_1, chg ↑x_1 * (Ps 22 x ^ 2 * (dist (x x_1) !₂[4e-3, 0, 2.831])⁻¹) + 5 * ∑ x_1, chg ↑x_1 * (Ps 22 x ^ 2 * (dist (x x_1) !₂[-4e-3, 0, -2.763])⁻¹) + 25 / dist nA nB * Ps 22 x ^ 2
    · generalize Ps 22 x = y
      --> y : ℝ
      --> ⊢ particles.potential x * y ^ 2 = 1 / 2 * ∑ i, ∑ j, chg ↑i * chg ↑j * (y ^ 2 * (dist (x i) (x j))⁻¹) + 5 * ∑ x_1, chg ↑x_1 * (y ^ 2 * (dist (x x_1) !₂[4e-3, 0, 2.831])⁻¹) + 5 * ∑ x_1, chg ↑x_1 * (y ^ 2 * …) + 25 / dist nA nB * y ^ 2
      simp only [pot_eq, add_mul, Finset.sum_div, Finset.sum_mul, Finset.mul_sum, nA, nB]
      refine congrArg₂ _ (congrArg₂ _ (congrArg₂ _ ?_ ?_) ?_) rfl <;> refine Finset.sum_congr rfl fun _ _ => ?_
      --> x✝¹ : Fin 22;  x✝ : x✝¹ ∈ Finset.univ
      --> ⊢ ∑ i, chg ↑x✝¹ * chg ↑i / dist (x x✝¹) (x i) / 2 * y ^ 2 = ∑ i, 1 / 2 * (chg ↑x✝¹ * chg ↑i * (y ^ 2 * (dist (x x✝¹) (x i))⁻¹))
      · exact Finset.sum_congr rfl fun _ _ => by ring
      --> x✝¹ : Fin 22;  x✝ : x✝¹ ∈ Finset.univ
      --> ⊢ chg ↑x✝¹ * 5 / dist (x x✝¹) !₂[4e-3, 0, 2.831] * y ^ 2 = 5 * (chg ↑x✝¹ * (y ^ 2 * (dist (x x✝¹) !₂[4e-3, 0, 2.831])⁻¹))
      all_goals ring
    --> ⊢ Zn 22 * … = 1 / 2 * (Zn 22 * ∑ i ∈ range 22, ∑ j ∈ range 22, chg i * chg j * JK i j) + 5 * (Zn 22 * ∑ i ∈ range 22, chg i * bl (fun x1 x2 => NU x1 x2 4e-3 2.831) (C2 i) (C2 i)) + 5 * (Zn 22 * ∑ i ∈ range 22, chg i * bl (fun x1 x2 => NU x1 x2 (-4e-3) (-2.763)) (C2 i) (C2 i)) + 25 / dist nA nB * Zn 22
    · simp only [Ee_eq, En, bl]; ring
  have := vari B _ (Ps_s ..) ((all_eq _).2 Ps_a) N.1 (by rw [N.2]; exact Zn_p _) T.1 P.1
  --> this : quantity ≤ particles.energy (Ps 22) / ∫ (x : Fin 22 → Space), Ps 22 x ^ 2
  rw [Particles.energy, (T.add P).2, N.2, ← mul_add, mul_div_cancel_left₀ _ (Zn_p _).ne'] at this
  --> this : quantity ≤ Ek + (5 * En 4e-3 2.831 + 5 * En (-4e-3) (-2.763) + Ee / 2 + 25 / dist nA nB)
  have l : 25/dist nA nB ≤ 25/5.594 := by gcongr; /-> ⊢ 5.594 ≤ dist nA nB -/ exact dAB
  linarith only [this,l]
lemma Ef_eq : Ef = Ee := by
  have S (p q) : SS p q = SS q p := by simp only [SS, add_comm (ex p), mul_comm (ex p), sub_sq_comm (ce p _)]
  have C (p q k) : cen p q k = cen q p k := by unfold cen; /-> ⊢ (ex p * ce p k + ex q * ce q k) / (ex p + ex q) = (ex q * ce q k + ex p * ce p k) / (ex q + ex p) -/ ring
  have a (p q r s) : ER p q r s = ER q p r s := by simp only [ER, S p q, C p q, add_comm (ex p) (ex q)]
  have b (p q r s) : ER p q r s = ER r s p q := by
    simp only [ER, sub_sq_comm (cen p q _), mul_comm (SS p q), mul_comm (ex p+ex q), add_comm (ex p+ex q)]
  have c (p q r s) : ER p q r s = ER p q s r := by rw [b,a,b]
  have d (p q r s) : ES (max p q) (min p q) (max r s) (min r s) = ER p q r s := by
    trans ER (max p q) (min p q) (max r s) (min r s)
    --> ⊢ ES (max p q) (min p q) (max r s) (min r s) = ER (max p q) (min p q) (max r s) (min r s)
    · unfold ES ET; /-> ⊢ (if max r s ≤ max p q then if min p q ≤ max p q ∧ min r s ≤ max r s ∧ max r s ≤ max p q then … else 0 else if min r s ≤ max r s ∧ min p q ≤ max p q ∧ max p q ≤ max r s then ER (max r s) (min r s) (max p q) (min p q) else 0) = ER (max p q) (min p q) (max r s) (min r s) -/ split_ifs <;> first | omega | with_reducible rfl | exact b ..
    --> ⊢ ER (max p q) (min p q) (max r s) (min r s) = ER p q r s
    · rcases le_total p q with h|h <;> rcases le_total r s with k|k <;> simp only [max_eq_left, max_eq_right, min_eq_left, min_eq_right, h, k, a q p, c p q s r]
  simp only [Ef, Ee, d]
theorem main : Facts → Claim (-85.9072) ∧ ¬Claim (-52.5116) := by
  intro F
  --> F : Facts
  have l := F.2.2.2.2.2.2.2.2.1
  --> l : 2 * EE 0 + 16 * tt 0 + 16 / 3 * (tt 1 + 2 * tt 2 + 3 * tt 3 + 4 * tt 4 + 5 * tt 5) ≤ 85.9072
  have u := F.2.2.2.2.2.2.2.2.2.2.2.1
  --> u : Ek + 5 * En 4e-3 2.831 + 5 * En (-4e-3) (-2.763) + Ef / 2 + 25 / 5.594 < -52.5116
  have L : ∀ e ∈ particles.energy '' {ψ | particles.IsState ψ}, -85.9072 ≤ e := by
    rintro _ ⟨ψ,s,rfl⟩
    --> ψ : (Fin 22 → Space) → ℝ;  s : ψ ∈ {ψ | particles.IsState ψ}  ⊢ -85.9072 ≤ particles.energy ψ
    have h := lowerB F ψ s
    --> h : -(2 * EE 0 + CC) ≤ particles.energy ψ
    unfold CC at h; /-> h : -(2 * EE 0 + (16 * tt 0 + 16 / 3 * (tt 1 + 2 * tt 2 + 3 * tt 3 + 4 * tt 4 + 5 * tt 5))) ≤ particles.energy ψ -/ linarith only [h,l]
  refine ⟨Real.le_sInf L (by norm_num), fun h => ?_⟩
  --> h : Claim (-52.5116)  ⊢ False
  rw [Ef_eq] at u; unfold Claim at h
  --> u : Ek + 5 * En 4e-3 2.831 + 5 * En (-4e-3) (-2.763) + Ee / 2 + 25 / 5.594 < -52.5116
  --> h : -52.5116 ≤ quantity
  linarith only [h,u,upperB F ⟨_,L⟩]
```
